# Energy of the peptide EM (C₁₀H₁₈N₂O₅S): bounds proved in Lean

## Problem

I want rigorous lower and upper bounds on the ground-state energy of the peptide EM (C₁₀H₁₈N₂O₅S), in hartree. It has 148 electrons, whose total spin is free. The Hamiltonian is the nonrelativistic Coulomb one, with fixed point nuclei, and the energy includes their repulsion. The Lean file below gives their positions in bohr.

## Result

The exact value is between -1459.82 and -1268.964. The bounds differ by 13% of the size of the lower one.

## The claim in Lean 4

```lean
import Mathlib

open MeasureTheory

abbrev Space := EuclideanSpace ℝ (Fin 3)

/-- `N` quantum particles: their masses, their potential energy, and a condition on their wave function. -/
structure Particles (N : ℕ) where
  mass : Fin N → ℝ
  potential : (Fin N → Space) → ℝ
  Allowed : ((Fin N → Space) → ℝ) → Prop

def Particles.IsState {N : ℕ} (S : Particles N) (ψ : (Fin N → Space) → ℝ) : Prop :=
  ContDiff ℝ (⊤ : ℕ∞) ψ ∧ HasCompactSupport ψ ∧ S.Allowed ψ ∧ ∫ x, ψ x ^ 2 = 1

noncomputable def kinetic {N : ℕ} (mass : Fin N → ℝ) (ψ : (Fin N → Space) → ℝ)
    (x : Fin N → Space) : ℝ :=
  ∑ i, ∑ k, fderiv ℝ ψ x (Pi.single i (EuclideanSpace.single k 1)) ^ 2 / (2 * mass i)

noncomputable def Particles.energy {N : ℕ} (S : Particles N) (ψ : (Fin N → Space) → ℝ) : ℝ :=
  ∫ x, (kinetic S.mass ψ x + S.potential x * ψ x ^ 2)

noncomputable def Particles.groundEnergy {N : ℕ} (S : Particles N) : ℝ :=
  sInf (S.energy '' {ψ | S.IsState ψ})

/-- The Pauli principle for electrons, of which the first `up` have spin up and the rest spin down. -/
def Pauli {N : ℕ} (up : ℕ) (ψ : (Fin N → Space) → ℝ) : Prop :=
  ∀ i j : Fin N, i ≠ j → (i.val < up ↔ j.val < up) → ∀ x, ψ (x ∘ Equiv.swap i j) = -ψ x

/-- The Coulomb energy of electrons at `x`, among nuclei given as (charge, position). -/
noncomputable def coulomb {N : ℕ} (nuclei : List (ℝ × Space)) (x : Fin N → Space) : ℝ :=
  ∑ i, ((∑ j ∈ Finset.Iio i, 1 / ‖x i - x j‖) - (nuclei.map fun n => n.1 / ‖x i - n.2‖).sum)

/-- The Coulomb repulsion of the nuclei, with each pair counted once. -/
noncomputable def nuclearRepulsion : List (ℝ × Space) → ℝ
  | [] => 0
  | n :: rest => (rest.map fun m => n.1 * m.1 / ‖n.2 - m.2‖).sum + nuclearRepulsion rest

/-- `N` electrons, `up` of them with spin up, among fixed nuclei. -/
noncomputable def molecule (N up : ℕ) (nuclei : List (ℝ × Space)) : Particles N where
  mass _ := 1
  potential x := coulomb nuclei x + nuclearRepulsion nuclei
  Allowed := Pauli up

/-- The same particles, with a further condition on their wave function. -/
def Particles.restrict {N : ℕ} (S : Particles N) (P : ((Fin N → Space) → ℝ) → Prop) : Particles N :=
  { S with Allowed := fun ψ => S.Allowed ψ ∧ P ψ }

/-- The same particles, with `V` added to their potential energy. -/
def Particles.perturb {N : ℕ} (S : Particles N) (V : (Fin N → Space) → ℝ) : Particles N :=
  { S with potential := fun x => S.potential x + V x }

/-- The energy levels, by the min-max principle. They are counted from 0, with multiplicity. -/
noncomputable def Particles.level {N : ℕ} (S : Particles N) (k : ℕ) : ℝ :=
  sInf {E | ∃ ψ : Fin (k + 1) → (Fin N → Space) → ℝ, ∀ c : Fin (k + 1) → ℝ, ∑ a, c a ^ 2 = 1 →
    S.IsState (∑ a, c a • ψ a) ∧ S.energy (∑ a, c a • ψ a) ≤ E}

noncomputable def mean {N : ℕ} (f ψ : (Fin N → Space) → ℝ) : ℝ :=
  ∫ x, f x * ψ x ^ 2

/-- The value of `A` in the ground state, or its least value if there are several: the lower limit of
`A ψ` as the energy of `ψ` tends to the lowest. -/
noncomputable def Particles.groundValue {N : ℕ} (S : Particles N) (A : ((Fin N → Space) → ℝ) → ℝ) : ℝ :=
  sSup {a | ∃ ε > 0, ∀ ψ, S.IsState ψ → S.energy ψ ≤ S.groundEnergy + ε → a ≤ A ψ}

noncomputable def nuclei : List (ℝ × Space) :=
  [(6, !₂[0.548, -5.216, -7.988]), (16, !₂[-0.782, -2.309, -9.232]), (6, !₂[0.664, -0.026, -7.098]),
   (6, !₂[-0.619, 0.008, -4.53]), (6, !₂[0.626, 1.894, -2.679]), (7, !₂[-0.213, 1.445, -0.119]),
   (6, !₂[0.674, -0.502, 1.28]), (8, !₂[2.147, -2.045, 0.432]), (6, !₂[-0.519, -0.69, 3.914]),
   (7, !₂[-3.015, -1.849, 3.734]), (6, !₂[1.157, -2.286, 5.646]), (6, !₂[0.017, -2.532, 8.28]),
   (6, !₂[0.054, -0.144, 9.829]), (8, !₂[-1.361, 0.302, 11.549]), (8, !₂[1.888, 1.474, 9.161]),
   (6, !₂[-0.06, 4.592, -3.348]), (8, !₂[-1.507, 5.86, -2.137]), (8, !₂[1.087, 5.41, -5.427]),
   (1, !₂[-0.145, -5.553, -6.086]), (1, !₂[-0.071, -6.72, -9.235]), (1, !₂[2.598, -5.089, -7.996]),
   (1, !₂[2.662, -0.497, -6.924]), (1, !₂[0.481, 1.789, -8.046]), (1, !₂[-0.453, -1.852, -3.653]),
   (1, !₂[-2.623, 0.456, -4.745]), (1, !₂[2.682, 1.644, -2.776]), (1, !₂[-1.394, 2.763, 0.603]),
   (1, !₂[-0.756, 1.206, 4.711]), (1, !₂[-2.87, -3.57, 2.9]), (1, !₂[-4.203, -0.77, 2.688]),
   (1, !₂[3.03, -1.438, 5.743]), (1, !₂[1.349, -4.162, 4.812]), (1, !₂[1.06, -3.946, 9.367]),
   (1, !₂[-1.942, -3.156, 8.138]), (1, !₂[1.857, 2.935, 10.268]), (1, !₂[0.572, 7.128, -5.822])]

noncomputable def quantity : ℝ :=
  (molecule 148 74 nuclei).groundEnergy

def Claim (bound : ℝ) : Prop :=
  bound ≤ quantity
```

## Numerical facts

These assertions were checked in ball arithmetic. The proof assumes them, as the proposition `Facts` about exact real numbers, with their definitions in the namespace `Numerics`. A body of `...` stands for an array in the certificate.

```python
bits = 128
def Z(a:Nat)->Real:
    return (((((6 if a<1 else 16) if a<2 else (6 if a<3 else 6)) if a<4 else ((6 if a<5 else 7) if a<6 else (6 if a<7 else (8 if a<8 else 6)))) if a<9 else (((7 if a<10 else 6) if a<11 else (6 if a<12 else 6)) if a<13 else ((8 if a<14 else 8) if a<15 else (6 if a<16 else (8 if a<17 else 8))))) if a<18 else ((((1 if a<19 else 1) if a<20 else (1 if a<21 else 1)) if a<22 else ((1 if a<23 else 1) if a<24 else (1 if a<25 else (1 if a<26 else 1)))) if a<27 else (((1 if a<28 else 1) if a<29 else (1 if a<30 else 1)) if a<31 else ((1 if a<32 else 1) if a<33 else (1 if a<34 else (1 if a<35 else 1))))))
@table(36,3)
def XN(a:Nat,k:Nat)->Nat:
    return ((((((132384 if k==0 else (86272 if k==1 else 64096)) if a<1 else (121744 if k==0 else (109528 if k==1 else 54144))) if a<2 else ((133312 if k==0 else (127792 if k==1 else 71216)) if a<3 else (123048 if k==0 else (128064 if k==1 else 91760)))) if a<4 else (((133008 if k==0 else (143152 if k==1 else 106568)) if a<5 else (126296 if k==0 else (139560 if k==1 else 127048))) if a<6 else ((133392 if k==0 else (123984 if k==1 else 138240)) if a<7 else ((145176 if k==0 else (111640 if k==1 else 131456)) if a<8 else (123848 if k==0 else (122480 if k==1 else 159312)))))) if a<9 else ((((103880 if k==0 else (113208 if k==1 else 157872)) if a<10 else (137256 if k==0 else (109712 if k==1 else 173168))) if a<11 else ((128136 if k==0 else (107744 if k==1 else 194240)) if a<12 else (128432 if k==0 else (126848 if k==1 else 206632)))) if a<13 else (((117112 if k==0 else (130416 if k==1 else 220392)) if a<14 else (143104 if k==0 else (139792 if k==1 else 201288))) if a<15 else ((127520 if k==0 else (164736 if k==1 else 101216)) if a<16 else ((115944 if k==0 else (174880 if k==1 else 110904)) if a<17 else (136696 if k==0 else (171280 if k==1 else 84584))))))) if a<18 else (((((126840 if k==0 else (83576 if k==1 else 79312)) if a<19 else (127432 if k==0 else (74240 if k==1 else 54120))) if a<20 else ((148784 if k==0 else (87288 if k==1 else 64032)) if a<21 else (149296 if k==0 else (124024 if k==1 else 72608)))) if a<22 else (((131848 if k==0 else (142312 if k==1 else 63632)) if a<23 else (124376 if k==0 else (113184 if k==1 else 98776))) if a<24 else ((107016 if k==0 else (131648 if k==1 else 90040)) if a<25 else ((149456 if k==0 else (141152 if k==1 else 105792)) if a<26 else (116848 if k==0 else (150104 if k==1 else 132824)))))) if a<27 else ((((121952 if k==0 else (137648 if k==1 else 165688)) if a<28 else (105040 if k==0 else (99440 if k==1 else 151200))) if a<29 else ((94376 if k==0 else (121840 if k==1 else 149504)) if a<30 else (152240 if k==0 else (116496 if k==1 else 173944)))) if a<31 else (((138792 if k==0 else (94704 if k==1 else 166496)) if a<32 else (136480 if k==0 else (96432 if k==1 else 202936))) if a<33 else ((112464 if k==0 else (102752 if k==1 else 193104)) if a<34 else ((142856 if k==0 else (151480 if k==1 else 210144)) if a<35 else (132576 if k==0 else (185024 if k==1 else 81424))))))))
def ph(s:Real,d:Real)->Real:
    return 2/sqrt(pi*s)*boys(0,d/s) if d<0.00000000000123 else erf(sqrt(d/s))/sqrt(d)
def X(a:Nat,k:Nat)->Real:
    return real(XN(a,k))/8000-16
def dl(i:Nat,j:Nat)->Real:
    return 1 if i==j else 0
# Shares of the kinetic energy
def tab(a:Nat,j:Nat)->Nat: ...
def tb(a:Nat,j:Nat)->Nat:
    return tab(a,j) if j<=32000 else 0
assert all(tb(a,j+1)<=tb(a,j) for a in range(36) for j in range(32001))
def gap(c:Nat,x:Nat,h:Nat)->Nat:
    return (x-c)+(c-(x+h))
def box(h:Nat,x:Nat,y:Nat,z:Nat)->Nat:
    return sum(tb(a,(gap(XN(a,0),x,h)**2+gap(XN(a,1),y,h)**2+gap(XN(a,2),z,h)**2)//32000) for a in range(36))
def tree(k:Nat,x:Nat,y:Nat,z:Nat)->Nat:
    return 0 if box(2**k,x,y,z)<=1000000000 else (1 if k==0 else sum(tree(k-1,x+a*2**(k-1),y+b*2**(k-1),z+c*2**(k-1)) for a in range(2) for b in range(2) for c in range(2)))
def depth()->Nat: ...
assert depth()==18 and all(0<u or tree(depth(),0,0,0)==0 for u in range(8))
# Radial problems
mark=show(1.0)
def e0()->Real: ...
def q(a:Nat,k:Nat)->Real: ...
def sq(a:Nat,k:Nat)->Real: ...
def md(a:Nat,i:Nat)->Real: ...
def K(a:Nat,l:Nat)->Nat: ...
def off(a:Nat,l:Nat)->Nat: ...
def fd(k:Nat,i:Nat)->Real: ...
@table(60001)
def r(i:Nat)->Real:
    return 4*(real(i)/60000)**2
def m(a:Nat,i:Nat)->Real:
    return abs(md(a,i//20)*(20-i%20)+md(a,i//20+1)*(i%20))/20
def J(i:Nat)->Nat: ...
assert all(2000*r(i+1)**2<=J(i) for i in range(59999)) and J(59999)==32000
def ch(a:Nat,i:Nat)->Real:
    return real(tb(a,J(i)))/2000000000
def Q(a:Nat,e:Real,x:Real)->Real:
    return Z(a)-sum(q(a,k)*erf(x/sqrt(1/(2*pi*e**2)+sq(a,k))) for k in range(16))
@table(36,60000)
def w(a:Nat,i:Nat)->Real:
    c=Q(a,e0()+m(a,i),r(i))
    return max(c*r(i),c*r(i+1))+m(a,i)*r(i+1)**2
assert 0<e0() and all(0<=q(a,k) and 0<sq(a,k) for a in range(36) for k in range(16))
assert all(Q(a,e0(),4)<=0 and m(a,0)*r(1)<=1 and 0<Z(a) and (Z(a)+1)*r(1)<=ch(a,0) for a in range(36))
def F(a:Nat,l:Nat,k:Nat,i:Nat)->Real:
    return 0 if k==0 or i==0 else (fd(off(a,l)+k-1,i//10)*(10-i%10)+fd(off(a,l)+k-1,i//10+1)*(i%10))/10
@table(60000)
def hh(i:Nat)->Real:
    return r(i+1)-r(i)
@table(36,60000)
def pp(a:Nat,i:Nat)->Real:
    return ch(a,i)*r(i)**2/hh(i)
def wh(a:Nat,l:Nat,i:Nat)->Real:
    return (w(a,i)-real(l)*(real(l)+1)*ch(a,i))*hh(i)
def cc(a:Nat,n:Nat)->Real:
    return (0.9994 if n%2==0 else 0.0003)*pp(a,59999-n//2)
def ww(a:Nat,l:Nat,n:Nat)->Real:
    return 0 if n%2==0 else wh(a,l,59999-n//2)*cc(a,n)/(cc(a,n)-wh(a,l,59999-n//2))
@table(36,3,60000,4)
def hF(a:Nat,l:Nat,i:Nat,k:Nat)->Real:
    return hh(i)*F(a,l,k,i) if k<K(a,l) else 0
def vv(a:Nat,l:Nat,n:Nat,k:Nat)->Real:
    return dl(k,0) if n%2==0 else hF(a,l,59999-n//2,k)
def mk(n:Nat,k:Nat)->Real:
    return 0 if n%2==0 and k==0 else 1
@table(36,3,119999,4,4)
def P(a:Nat,l:Nat,n:Nat,i:Nat,j:Nat)->Real:
    return (dl(i,j)*(1-dl(i,0)) if n==0 else mk(n-1,i)*mk(n-1,j)*P(a,l,n-1,i,j)+(cc(a,n-1)-ww(a,l,n-1) if i==0 and j==0 else 0)-(mk(n-1,i)*sum(P(a,l,n-1,i,k)*vv(a,l,n-1,k) for k in range(K(a,l)))-(cc(a,n-1) if i==0 else 0))*(mk(n-1,j)*sum(P(a,l,n-1,j,k)*vv(a,l,n-1,k) for k in range(K(a,l)))-(cc(a,n-1) if j==0 else 0))/(cc(a,n-1)+sum(vv(a,l,n-1,b)*sum(P(a,l,n-1,b,k)*vv(a,l,n-1,k) for k in range(K(a,l))) for b in range(K(a,l))))) if i<K(a,l) and j<K(a,l) else 0
assert all(0<K(a,l) and (Z(a)+1)*r(1)**2<=P(a,l,119998,0,0) and all(wh(a,l,i+1)<0.0003*pp(a,i+1) for i in range(59999)) and all(0<cc(a,n)+sum(vv(a,l,n,b)*sum(P(a,l,n,b,k)*vv(a,l,n,k) for k in range(K(a,l))) for b in range(K(a,l))) for n in range(119998)) for a in range(36) for l in range(3))
def RR(a:Nat,b:Nat)->Real:
    return sum((X(a,k)-X(b,k))**2 for k in range(3))
En=sum(Z(a)*Z(a+b+1)/sqrt(RR(a,a+b+1)) for a in range(36) for b in range(35-a))
def cost(a:Nat,l:Nat,k:Nat)->Real:
    return sum(hh(i+1)*(F(a,l,k,i+1)/r(i+1))**2 for i in range(59999))
DD=sum(q(a,k)*q(b,j)*ph(sq(a,k)+sq(b,j),RR(b,a)) for a in range(36) for k in range(16) for b in range(36) for j in range(16))
CC=sum(sum(cost(a,0,k) for k in range(K(a,0)))+3*sum(cost(a,1,k) for k in range(K(a,1))) for a in range(36))
assert -1459.82<=show(En-DD/2-148*e0()-2*CC)
# Slater determinant
def nb()->Nat: ...
def s(a:Nat)->Real: ...
def cen(a:Nat,k:Nat)->Real: ...
def C(i:Nat,a:Nat)->Real: ...
def db(a:Nat)->Real: ...
def ex(a:Nat,b:Nat)->Nat: ...
assert all(0<s(a) for a in range(nb()))
def d2(a:Nat,b:Nat)->Real:
    return sum((cen(b,k)-cen(a,k))**2 for k in range(3))
@table(nb(),nb())
def S(a:Nat,b:Nat)->Real:
    return exp(-d2(a,b)/(s(a)+s(b)))/sqrt(pi*(s(a)+s(b)))**3
@table(nb(),nb())
def sp(a:Nat,b:Nat)->Real:
    return s(a)*s(b)/(s(a)+s(b))
@table(nb(),nb(),3)
def cp(a:Nat,b:Nat,k:Nat)->Real:
    return (s(b)*cen(a,k)+s(a)*cen(b,k))/(s(a)+s(b))
@table(74,nb())
def SC(j:Nat,a:Nat)->Real:
    return sum(S(a,b)*C(j,b) for b in range(nb()))
@table(74,74)
def M(i:Nat,j:Nat)->Real:
    return sum(C(i,a)*SC(j,a) for a in range(nb()))
@table(74,74)
def T(i:Nat,a:Nat)->Real:
    return dl(a,i)-sum(sum(M(i,b)*T(j,b) for b in range(74))/sum(M(j,b)*T(j,b) for b in range(74))*T(j,a) for j in range(i))
@table(74)
def nr(i:Nat)->Real:
    return sum(M(i,b)*T(i,b) for b in range(74))
assert all(0<nr(i) for i in range(74))
@table(74,nb())
def O(i:Nat,a:Nat)->Real:
    return sum(T(i,j)*C(j,a) for j in range(74))/sqrt(nr(i))
@table(nb(),nb())
def D(a:Nat,b:Nat)->Real:
    return sum(O(i,a)*O(i,b) for i in range(74))
assert all(0<db(a) and abs(D(a,b))<=db(a)*db(b) and db(a)*db(b)*S(a,b)/sqrt(sqrt(sp(a,b)))<=1000000*0.9**ex(a,b) for a in range(nb()) for b in range(nb()))
ef=erf(4.2)
def up(t:Real,u:Real,d:Real)->Real:
    return max(t,t*ef)/sqrt(d) if 17.64*u<d else t*ph(u,d)
def term(a:Nat,b:Nat,c:Nat,d:Nat)->Real:
    return up((4*D(a,b)*D(c,d)-D(a,c)*D(b,d)-D(a,d)*D(b,c))*(S(a,b)*S(c,d)),sp(a,b)+sp(c,d),(cp(c,d,0)-cp(a,b,0))**2+(cp(c,d,1)-cp(a,b,1))**2+(cp(c,d,2)-cp(a,b,2))**2)
def wt(a:Nat,b:Nat)->Nat:
    return 1 if a==b else 2
E1=sum(D(a,b)*(S(a,b)*(3/(s(a)+s(b))-2*d2(a,b)/(s(a)+s(b))**2)) for a in range(nb()) for b in range(nb()))
EV=sum(Z(c)*sum(D(a,b)*(S(a,b)*ph(sp(a,b),sum((X(c,k)-cp(a,b,k))**2 for k in range(3)))) for a in range(nb()) for b in range(nb())) for c in range(36))
E2=sum((real(wt(a,c)*wt(a,b)*wt(c,d))*term(a,b,c,d) if ex(a,b)+ex(c,d)<520 else 0) for a in range(nb()) for c in range(a+1) for b in range(a+1) for d in range(c+1))
assert show(En+2*E1-2*EV+(E2+real(nb())**4*(6000000000000*0.9**520))/2)< -1268.964
assert all(K(a,2)==1 for a in range(36))
```

The certificate's arrays, by value or by size: tab: 36 × 32001; depth = 18; e0 = 0.68; q: 36 × 16; sq: 36 × 16; md: 36 × 3001; K: 36 × 3; off: 36 × 3; fd: 149 × 6001; J: 60000; nb = 430; s: 430; cen: 430 × 3; C: 74 × 430; db: 430; ex: 430 × 430.

The calls to `show` printed:

```text
1.000000000000000000000000
[-1459.819628736111250436725 +/- 1.39e-22]
[-1268.964067012144262878252 +/- 1.36e-22]
```

## Proof

Comments that start with `-->` or `/->` are Lean's own output: what is new in the first goal and its hypotheses before the next tactic, apart from very long entries. In them, … is a subterm that hasn't changed since that goal or hypothesis was last shown.

```lean
open MeasureTheory Real Finset
noncomputable section
def Has {α} [MeasureSpace α] (f : α → ℝ) (v : ℝ) : Prop := Integrable f ∧ ∫ x, f x = v
section
variable {α : Type} [MeasureSpace α] {f h : α → ℝ} {a b : ℝ}
lemma Has.add (p : Has f a) (q : Has h b) : Has (fun x => f x + h x) (a+b) := ⟨p.1.add q.1, by rw [integral_add p.1 q.1, p.2, q.2]⟩
lemma Has.sub (p : Has f a) (q : Has h b) : Has (fun x => f x - h x) (a-b) := ⟨p.1.sub q.1, by rw [integral_sub p.1 q.1, p.2, q.2]⟩
lemma Has.mul (p : Has f a) (c : ℝ) : Has (fun x => c*f x) (c*a) := ⟨p.1.const_mul c, by rw [integral_const_mul, p.2]⟩
lemma Has.sum {ι} (s : Finset ι) {f : ι → α → ℝ} {a : ι → ℝ} (p : ∀ i ∈ s, Has (f i) (a i)) : Has (fun x => ∑ i ∈ s, f i x) (∑ i ∈ s, a i) := …  -- left out, as it's much like another proof
lemma Has.cg (p : Has f a) (e : ∀ x, f x = h x) (v : a = b) : Has h b := by rwa [← funext e, ← v]
lemma Has.pos (e : ∫ x, f x = a) (p : 0 < a) : Has f a := ⟨.of_integral_ne_zero (by linarith), e⟩
lemma Has.le (p : Has f a) (q : Has h b) (e : ∀ᵐ x, f x ≤ h x) : a ≤ b := by rw [← p.2, ← q.2]; exact integral_mono_ae p.1 q.1 e
lemma Has.of (p : Integrable f) : Has f (∫ x, f x) := ⟨p, rfl⟩
lemma Has.prod {n} {f : Fin n → α → ℝ} [SigmaFinite (volume : Measure α)] {a : Fin n → ℝ} (p : ∀ i, Has (f i) (a i)) : Has (fun x : Fin n → α => ∏ i, f i (x i)) (∏ i, a i) :=
  ⟨Integrable.fintype_prod fun i => (p i).1, by rw [integral_fintype_prod_volume_eq_prod]; /-> ⊢ ∏ i, ∫ (x : α), f i x = ∏ i, a i -/ simp only [(p _).2]⟩
end
macro "sc " i:ident h:ident : tactic => `(tactic| refine Finset.sum_congr rfl fun $i $h => ?_)
macro "sring" : tactic => `(tactic| ((repeat (with_reducible apply Finset.sum_congr rfl; intro _ _)); ring))
lemma nsq (x : Space) : ‖x‖^2 = x 0^2+x 1^2+x 2^2 := by simp [EuclideanSpace.norm_sq_eq, Fin.sum_univ_three]
def ga (s : ℝ) (c x : Space) : ℝ := exp (-‖x-c‖^2/s) / √(π*s)^3
lemma ga0 (s c x) : 0 ≤ ga s c x := by unfold ga; /-> ⊢ 0 ≤ rexp (-‖x - c‖ ^ 2 / s) / √(π * s) ^ 3 -/ positivity
lemma gas (s c x) : ga s c x = ga s x c := by simp [ga, norm_sub_rev]
lemma gai {s} (h : 0 < s) (c) : Has (ga s c) 1 := by
  refine .pos ?_ one_pos
  --> ⊢ ∫ (x : Space), ga s c x = 1
  unfold ga
  --> ⊢ ∫ (x : Space), rexp (-‖x - c‖ ^ 2 / s) / √(π * s) ^ 3 = 1
  rw [integral_div, integral_sub_right_eq_self (fun x : Space => exp (-‖x‖^2/s))]
  --> ⊢ (∫ (x : Space), rexp (-‖x‖ ^ 2 / s) ∂volume) / √(π * s) ^ 3 = 1
  have := GaussianFourier.integral_rexp_neg_mul_sq_norm (V := Space) (inv_pos.2 h)
  --> this : ∫ (v : Space), rexp (-s⁻¹ * ‖v‖ ^ 2) = (π / s⁻¹) ^ (↑(Module.finrank ℝ Space) / 2)
  simp_rw [show ∀ x : Space, -‖x‖^2/s = -s⁻¹*‖x‖^2 from fun x => by ring]
  --> ⊢ (∫ (x : Space), rexp (-s⁻¹ * ‖x‖ ^ 2) ∂volume) / √(π * s) ^ 3 = 1
  rw [this, div_eq_one_iff_eq (by positivity), sqrt_eq_rpow, ← rpow_natCast, ← rpow_mul (by positivity)]
  --> ⊢ (π / s⁻¹) ^ (↑(Module.finrank ℝ Space) / 2) = (π * s) ^ (1 / 2 * ↑3)
  norm_num
def mid (s t : ℝ) (c d : Space) : Space := (s+t)⁻¹ • (t • c+s • d)
lemma gam {s t} (hs : 0 < s) (ht : 0 < t) (c d x) : ga s c x * ga t d x = ga (s+t) c d * ga (s*t/(s+t)) (mid s t c d) x := by
  simp only [ga, div_mul_div_comm, ← exp_add, ← mul_pow]
  --> ⊢ rexp (-‖x - c‖ ^ 2 / s + -‖x - d‖ ^ 2 / t) / (√(π * s) * √(π * t)) ^ 3 = rexp (-‖d - c‖ ^ 2 / (s + t) + -‖x - mid s t c d‖ ^ 2 / (s * t / (s + t))) / (√(π * (s + t)) * √(π * (s * t / (s + t)))) ^ 3
  congr 2
  --> ⊢ -‖x - c‖ ^ 2 / s + -‖x - d‖ ^ 2 / t = -‖d - c‖ ^ 2 / (s + t) + -‖x - mid s t c d‖ ^ 2 / (s * t / (s + t))
  · simp [nsq, mid]; field_simp; ring
  --> ⊢ √(π * s) * √(π * t) = √(π * (s + t)) * √(π * (s * t / (s + t)))
  · rw [← sqrt_mul (by positivity), ← sqrt_mul (by positivity)]; congr 1; /-> ⊢ π * s * (π * t) = π * (s + t) * (π * (s * t / (s + t))) -/ field_simp
lemma gac {s t} (hs : 0 < s) (ht : 0 < t) (c d) : Has (fun x => ga s c x * ga t d x) (ga (s+t) c d) :=
  ((gai (by positivity) _).mul _).cg (fun x => (gam hs ht c d x).symm) (mul_one _)
def Ph (s : ℝ) (c x : Space) : ℝ := π * ∫ u in Set.Ioi 0, ga (s+u) c x
lemma Phs (s c x) : Ph s c x = Ph s x c := by simp only [Ph, gas _ c]
lemma Ph0 (s c x) : 0 ≤ Ph s c x := mul_nonneg pi_pos.le (integral_nonneg fun _ => ga0 ..)
lemma Pht {s} (h : 0 ≤ s) (c x) : Ph s c x = 2/√π * ∫ t in {t : ℝ | 0 < t ∧ √s*t < 1}, exp (-‖x-c‖^2*t^2) := by
  obtain ⟨a, ha, rfl⟩ : ∃ a, 0 ≤ a ∧ a^2 = s := ⟨√s, sqrt_nonneg _, sq_sqrt h⟩
  --> ⊢ Ph (a ^ 2) c x = 2 / √π * ∫ (t : ℝ) in {t | 0 < t ∧ √(a ^ 2) * t < 1}, rexp (-‖x - c‖ ^ 2 * t ^ 2)
  rw [sqrt_sq ha]
  --> ⊢ Ph (a ^ 2) c x = 2 / √π * ∫ (t : ℝ) in {t | 0 < t ∧ a * t < 1}, rexp (-‖x - c‖ ^ 2 * t ^ 2)
  have m : MeasurableSet {t : ℝ | 0 < t ∧ a*t < 1} := by measurability
  have e : (fun t : ℝ => t⁻¹^2-a^2) '' {t : ℝ | 0 < t ∧ a*t < 1} = Set.Ioi 0 := by
    ext u; constructor
    --> u : ℝ  ⊢ u ∈ (fun t => t⁻¹ ^ 2 - a ^ 2) '' {t | 0 < t ∧ a * t < 1} → u ∈ Set.Ioi 0
    · rintro ⟨t, ⟨p, q⟩, rfl⟩
      --> t : ℝ;  p : 0 < t;  q : a * t < 1  ⊢ (fun t => t⁻¹ ^ 2 - a ^ 2) t ∈ Set.Ioi 0
      have : a < t⁻¹ := by rwa [← one_div, lt_div_iff₀ p]
      simp only [Set.mem_Ioi]; /-> ⊢ 0 < t⁻¹ ^ 2 - a ^ 2 -/ nlinarith
    --> u : ℝ  ⊢ u ∈ Set.Ioi 0 → u ∈ (fun t => t⁻¹ ^ 2 - a ^ 2) '' {t | 0 < t ∧ a * t < 1}
    · intro (p : 0 < u)
      --> p : 0 < u
      refine ⟨(√(a^2+u))⁻¹, ⟨by positivity, ?_⟩, ?_⟩
      --> ⊢ a * (√(a ^ 2 + u))⁻¹ < 1
      · rw [← div_eq_mul_inv, div_lt_one (by positivity), lt_sqrt ha]; /-> ⊢ a ^ 2 < a ^ 2 + u -/ linarith
      --> ⊢ (fun t => t⁻¹ ^ 2 - a ^ 2) (√(a ^ 2 + u))⁻¹ = u
      · simp only [inv_inv]; rw [sq_sqrt (by positivity)]; /-> ⊢ a ^ 2 + u - a ^ 2 = u -/ ring
  rw [Ph, ← e, integral_image_eq_integral_abs_deriv_smul m (fun t ht => (((hasDerivAt_inv ht.1.ne').fun_pow 2).sub_const _).hasDerivWithinAt), ← integral_const_mul, ← integral_const_mul]
  --> ⊢ ∫ (a_1 : ℝ) in {t | 0 < t ∧ a * t < 1}, π * |↑2 * a_1⁻¹ ^ (2 - 1) * -(a_1 ^ 2)⁻¹| • ga (a ^ 2 + (a_1⁻¹ ^ 2 - a ^ 2)) c x = ∫ (a : ℝ) in {t | 0 < t ∧ a * t < 1}, 2 / √π * rexp (-‖x - c‖ ^ 2 * a ^ 2)
  · refine setIntegral_congr_fun m fun t ⟨p, _⟩ => ?_
    --> t : ℝ;  x✝ : t ∈ {t | 0 < t ∧ a * t < 1};  p : 0 < t;  right✝ : a * t < 1
    --> ⊢ π * |↑2 * t⁻¹ ^ (2 - 1) * -(t ^ 2)⁻¹| • ga (a ^ 2 + (t⁻¹ ^ 2 - a ^ 2)) c x = 2 / √π * rexp (-‖x - c‖ ^ 2 * t ^ 2)
    simp only [ga, add_sub_cancel, sqrt_mul pi_pos.le, sqrt_sq (inv_pos.2 p).le]
    --> ⊢ π * |↑2 * t⁻¹ ^ (2 - 1) * -(t ^ 2)⁻¹| • (rexp (-‖x - c‖ ^ 2 / t⁻¹ ^ 2) / (√π * t⁻¹) ^ 3) = …
    simp [abs_of_pos p]
    --> ⊢ π * (2 * t⁻¹ * (t ^ 2)⁻¹ * (rexp (-(‖x - c‖ ^ 2 * t ^ 2)) / (√π * t⁻¹) ^ 3)) = 2 / √π * rexp (-(‖x - c‖ ^ 2 * t ^ 2))
    field_simp; /-> ⊢ π = √π ^ 2 -/ rw [sq_sqrt pi_pos.le]
  --> ⊢ Set.InjOn (fun x => x⁻¹ ^ 2 - a ^ 2) {t | 0 < t ∧ a * t < 1}
  · intro t p u q e
    --> t : ℝ;  p : t ∈ {t | 0 < t ∧ a * t < 1};  u : ℝ;  q : u ∈ {t | 0 < t ∧ a * t < 1}
    --> e : (fun x => x⁻¹ ^ 2 - a ^ 2) t = (fun x => x⁻¹ ^ 2 - a ^ 2) u  ⊢ t = u
    simpa [sq_eq_sq₀ p.1.le q.1.le] using e
lemma Phz (c x) : Ph 0 c x = 1/‖x-c‖ := by
  rw [Pht le_rfl]; simp only [sqrt_zero, zero_mul, zero_lt_one, and_true]
  --> ⊢ 2 / √π * ∫ (t : ℝ) in {t | 0 < t}, rexp (-‖x - c‖ ^ 2 * t ^ 2) = 1 / ‖x - c‖
  erw [integral_gaussian_Ioi]; rw [sqrt_div pi_pos.le, sqrt_sq (norm_nonneg _)]; /-> ⊢ 2 / √π * (√π / ‖x - c‖ / 2) = 1 / ‖x - c‖ -/ field_simp
lemma Phi {s} (h : 0 < s) (c x) : Ph s c x = 2/√π * ∫ t in (0:ℝ)..1/√s, exp (-‖x-c‖^2*t^2) := by
  rw [Pht h.le, intervalIntegral.integral_of_le (by positivity), integral_Ioc_eq_integral_Ioo]
  --> ⊢ 2 / √π * ∫ (t : ℝ) in {t | 0 < t ∧ √s * t < 1}, rexp (-‖x - c‖ ^ 2 * t ^ 2) = 2 / √π * ∫ (t : ℝ) in Set.Ioo 0 (1 / √s), rexp (-‖x - c‖ ^ 2 * t ^ 2) ∂volume
  congr 3; ext t; /-> t : ℝ  ⊢ t ∈ {t | 0 < t ∧ √s * t < 1} ↔ t ∈ Set.Ioo 0 (1 / √s) -/ simp only [Set.mem_Ioo, Set.mem_setOf_eq, lt_div_iff₀' (sqrt_pos.2 h)]
lemma Php {s} (h : 0 < s) (c x) : 0 < Ph s c x := by
  rw [Phi h]; /-> ⊢ 0 < 2 / √π * ∫ (t : ℝ) in 0..1 / √s, rexp (-‖x - c‖ ^ 2 * t ^ 2) -/ exact mul_pos (by positivity) (intervalIntegral.intervalIntegral_pos_of_pos (Continuous.intervalIntegrable (by fun_prop) _ _) (fun _ => exp_pos _) (by positivity))
lemma PhI {s} (h : 0 < s) (c x) : IntegrableOn (fun u => ga (s+u) c x) (Set.Ioi 0) :=
  Integrable.of_integral_ne_zero (right_ne_zero_of_mul (Php h c x).ne')
lemma Phe {s} (h : 0 < s) (c x) : ‖x-c‖ * Ph s c x = Numerics.erf (‖x-c‖/√s) := by
  have := intervalIntegral.mul_integral_comp_mul_left (a := 0) (b := 1/√s) (f := fun t => exp (-t^2)) (c := ‖x-c‖)
  --> this : ‖x - c‖ * ∫ (x_1 : ℝ) in 0..1 / √s, rexp (-(‖x - c‖ * x_1) ^ 2) = ∫ (x : ℝ) in ‖x - c‖ * 0..‖x - c‖ * (1 / √s), rexp (-x ^ 2)
  rw [Phi h, Numerics.erf, mul_left_comm]; congr 1
  --> ⊢ ‖x - c‖ * ∫ (t : ℝ) in 0..1 / √s, rexp (-‖x - c‖ ^ 2 * t ^ 2) = ∫ (t : ℝ) in 0..‖x - c‖ / √s, rexp (-t ^ 2)
  simpa only [mul_pow, neg_mul, mul_zero, mul_one_div] using this
lemma Phn {s} (h : 0 < s) (c x) : Ph s c x = Numerics.ph s (‖x-c‖^2) := by
  unfold Numerics.ph; split_ifs with p
  --> p : ‖x - c‖ ^ 2 < 123e-14  ⊢ Ph s c x = 2 / √(π * s) * Numerics.boys 0 (‖x - c‖ ^ 2 / s)
  · have := intervalIntegral.mul_integral_comp_mul_left (a := 0) (b := 1) (f := fun t => exp (-‖x-c‖^2*t^2)) (c := 1/√s)
    --> this : 1 / √s * ∫ (x_1 : ℝ) in 0..1, rexp (-‖x - c‖ ^ 2 * (1 / √s * x_1) ^ 2) = ∫ (x_1 : ℝ) in 1 / √s * 0..1 / √s * 1, rexp (-‖x - c‖ ^ 2 * x_1 ^ 2)
    rw [mul_zero, mul_one] at this
    --> this : … = ∫ (x_1 : ℝ) in 0..1 / √s, rexp (-‖x - c‖ ^ 2 * x_1 ^ 2)
    rw [Phi h, ← this, ← mul_assoc, sqrt_mul pi_pos.le, Numerics.boys]; congr 1
    --> ⊢ 2 / √π * (1 / √s) = 2 / (√π * √s)
    · ring
    · congr 1; ext t; simp [mul_pow, sq_sqrt h.le]; /-> t : ℝ  ⊢ ‖x - c‖ ^ 2 * (s⁻¹ * t ^ 2) = ‖x - c‖ ^ 2 / s * t ^ 2 -/ ring
  --> p : ¬‖x - c‖ ^ 2 < 123e-14  ⊢ Ph s c x = Numerics.erf √(‖x - c‖ ^ 2 / s) / √(‖x - c‖ ^ 2)
  · have : ‖x-c‖ ≠ 0 := fun e => p (by rw [e]; /-> e : ‖x - c‖ = 0  ⊢ 0 ^ 2 < 123e-14 -/ norm_num)
    rw [sqrt_div (sq_nonneg _), sqrt_sq (norm_nonneg _), ← Phe h]; /-> ⊢ Ph s c x = ‖x - c‖ * Ph s c x / ‖x - c‖ -/ field_simp
lemma imono {f : ℝ → ℝ} (c : Continuous f) {a b} (h : 0 ≤ a) (k : a ≤ b) : ∫ t in (0:ℝ)..a, exp (f t) ≤ ∫ t in (0:ℝ)..b, exp (f t) :=
  intervalIntegral.integral_mono_interval le_rfl h k (.of_forall fun _ => (exp_pos _).le) (c.rexp.intervalIntegrable _ _)
lemma erfm {a b} (h : 0 ≤ a) (k : a ≤ b) : Numerics.erf a ≤ Numerics.erf b := mul_le_mul_of_nonneg_left (imono (by fun_prop) h k) (by positivity)
lemma Phm {s t} (h : 0 < s) (k : s ≤ t) (c x) : Ph t c x ≤ Ph s c x := by
  rw [Phi h, Phi (h.trans_le k)]; /-> ⊢ 2 / √π * ∫ (t : ℝ) in 0..1 / √t, rexp (-‖x - c‖ ^ 2 * t ^ 2) ≤ 2 / √π * ∫ (t : ℝ) in 0..1 / √s, rexp (-‖x - c‖ ^ 2 * t ^ 2) -/ exact mul_le_mul_of_nonneg_left (imono (by fun_prop) (by positivity) (by gcongr)) (by positivity)
lemma Phd {s} (h : 0 < s) (x) : Ph s x x = 2/√(π*s) := by rw [Phi h, sqrt_mul pi_pos.le]; simp; /-> ⊢ 2 / √π * (√s)⁻¹ = 2 / (√π * √s) -/ ring
lemma Phb {s} (h : 0 < s) (c x) : Ph s c x ≤ 2/√(π*s) := by
  rw [← Phd h x, Phi h, Phi h]
  --> ⊢ 2 / √π * ∫ (t : ℝ) in 0..1 / √s, rexp (-‖x - c‖ ^ 2 * t ^ 2) ≤ 2 / √π * ∫ (t : ℝ) in 0..1 / √s, rexp (-‖x - x‖ ^ 2 * t ^ 2)
  refine mul_le_mul_of_nonneg_left (intervalIntegral.integral_mono (by positivity) (Continuous.intervalIntegrable (by fun_prop) _ _) (Continuous.intervalIntegrable (by fun_prop) _ _) fun t => ?_) (by positivity)
  --> t : ℝ  ⊢ rexp (-‖x - c‖ ^ 2 * t ^ 2) ≤ rexp (-‖x - x‖ ^ 2 * t ^ 2)
  simp; /-> ⊢ 0 ≤ ‖x - c‖ ^ 2 * t ^ 2 -/ positivity
lemma Phl {s} (h : 0 ≤ s) {c x} (n : x ≠ c) : Ph s c x ≤ 1/‖x-c‖ := by
  rw [← Phz, Pht h, Pht le_rfl]
  --> ⊢ 2 / √π * ∫ (t : ℝ) in {t | 0 < t ∧ √s * t < 1}, rexp (-‖x - c‖ ^ 2 * t ^ 2) ≤ 2 / √π * ∫ (t : ℝ) in {t | 0 < t ∧ √0 * t < 1}, rexp (-‖x - c‖ ^ 2 * t ^ 2)
  refine mul_le_mul_of_nonneg_left (setIntegral_mono_set (integrable_exp_neg_mul_sq (pow_pos (norm_pos_iff.2 (sub_ne_zero.2 n)) 2)).integrableOn (.of_forall fun _ => (exp_pos _).le) (.of_forall fun t p => ⟨p.1, by simp⟩)) (by positivity)
lemma Phc {s t} (hs : 0 < s) (ht : 0 ≤ t) (c d) : Has (fun x => ga s c x * Ph t d x) (Ph (s+t) c d) := by
  refine .pos ?_ (Php (by positivity) _ _)
  --> ⊢ ∫ (x : Space), ga s c x * Ph t d x = Ph (s + t) c d
  have k : ∀ᵐ u ∂volume.restrict (Set.Ioi (0:ℝ)), Has (fun x => ga s c x * ga (t+u) d x) (ga (s+t+u) c d) := by
    filter_upwards [ae_restrict_mem measurableSet_Ioi] with u (p : 0 < u)
    --> u : ℝ;  p : 0 < u
    rw [add_assoc]; /-> ⊢ Has (fun x => ga s c x * ga (t + u) d x) (ga (s + (t + u)) c d) -/ exact gac hs (by positivity) _ _
  simp only [Ph, mul_left_comm _ π]; rw [integral_const_mul]; congr 1
  --> ⊢ ∫ (a : Space), ga s c a * ∫ (u : ℝ) in Set.Ioi 0, ga (t + u) d a = ∫ (u : ℝ) in Set.Ioi 0, ga (s + t + u) c d
  simp only [← integral_const_mul]
  --> ⊢ ∫ (a : Space), ∫ (a_1 : ℝ) in Set.Ioi 0, ga s c a * ga (t + a_1) d a = …
  rw [← integral_integral_swap]
  --> ⊢ ∫ (x : ℝ) in Set.Ioi 0, ∫ (y : Space), ga s c y * ga (t + x) d y = ∫ (u : ℝ) in Set.Ioi 0, ga (s + t + u) c d
  · exact integral_congr_ae (k.mono fun _ p => p.2)
  --> ⊢ Integrable (Function.uncurry fun a a_1 => ga s c a_1 * ga (t + a) d a_1) ((volume.restrict (Set.Ioi 0)).prod volume)
  refine (integrable_prod_iff (Measurable.aestronglyMeasurable (by unfold ga Function.uncurry; fun_prop))).2 ⟨k.mono fun _ p => p.1, Integrable.congr (PhI (s := s+t) (by positivity) c d) (k.mono fun u p => ?_)⟩
  --> u : ℝ;  p : Has (fun x => ga s c x * ga (t + u) d x) (ga (s + t + u) c d)
  --> ⊢ (fun u => ga (s + t + u) c d) u = (fun x => ∫ (y : Space), ‖Function.uncurry (fun a a_1 => ga s c a_1 * ga (t + a) d a_1) (x, y)‖) u
  simp [abs_of_nonneg (ga0 _ _ _), p.2]
lemma gav {s} (hs : 0 < s) (c d) : Has (fun x => ga s c x * (1/‖x-d‖)) (Ph s c d) := by simpa only [Phz, add_zero] using Phc hs le_rfl c d
lemma gae {s t} (hs : 0 < s) (ht : 0 < t) (c d) : Has (fun x : Space × Space => ga s c x.1 * (ga t d x.2 * (1/‖x.2-x.1‖))) (Ph (s+t) c d) := by
  have k := fun x => (gav ht d x).mul (ga s c x)
  --> k : ∀ (x : Space), Has (fun x_1 => ga s c x * (ga t d x_1 * (1 / ‖x_1 - x‖))) (ga s c x * Ph t d x)
  have I : Integrable (fun x : Space × Space => ga s c x.1 * (ga t d x.2 * (1/‖x.2-x.1‖))) (volume.prod volume) := by
    refine (integrable_prod_iff (Measurable.aestronglyMeasurable (by unfold ga; fun_prop))).2 ⟨.of_forall fun x => (k x).1, ?_⟩
    --> ⊢ Integrable (fun x => ∫ (y : Space), ‖ga s c (x, y).1 * (ga t d (x, y).2 * (1 / ‖(x, y).2 - (x, y).1‖))‖) volume
    simpa only [norm_mul, norm_div, norm_one, norm_norm, norm_of_nonneg (ga0 _ _ _), (k _).2] using (Phc hs ht.le c d).1
  refine ⟨I, (integral_prod _ I).trans ?_⟩
  --> ⊢ ∫ (x : Space) (y : Space), ga s c (x, y).1 * (ga t d (x, y).2 * (1 / ‖(x, y).2 - (x, y).1‖)) = Ph (s + t) c d
  simpa only [(k _).2] using (Phc hs ht.le c d).2
lemma Phpsd {ι} [Fintype ι] (q s : ι → ℝ) (c : ι → Space) (h : ∀ i, 0 < s i) : 0 ≤ ∑ i, ∑ j, q i*q j*Ph (s i+s j) (c i) (c j) := by
  rw [← Fintype.sum_prod_type']
  --> ⊢ 0 ≤ ∑ x, q x.1 * q x.2 * Ph (s x.1 + s x.2) (c x.1) (c x.2)
  simp only [Ph, mul_left_comm _ π]; rw [← mul_sum]; refine mul_nonneg pi_pos.le ?_
  --> ⊢ 0 ≤ ∑ i, q i.1 * q i.2 * ∫ (u : ℝ) in Set.Ioi 0, ga (s i.1 + s i.2 + u) (c i.1) (c i.2)
  simp only [← integral_const_mul]
  --> ⊢ 0 ≤ ∑ x, ∫ (a : ℝ) in Set.Ioi 0, q x.1 * q x.2 * ga (s x.1 + s x.2 + a) (c x.1) (c x.2)
  rw [← integral_finset_sum _ fun i _ => Integrable.const_mul (PhI (add_pos (h _) (h _)) _ _) _]
  --> ⊢ 0 ≤ ∫ (a : ℝ) in Set.Ioi 0, ∑ i, q i.1 * q i.2 * ga (s i.1 + s i.2 + a) (c i.1) (c i.2)
  refine setIntegral_nonneg measurableSet_Ioi fun u (p : 0 < u) => ?_
  --> u : ℝ;  p : 0 < u  ⊢ 0 ≤ ∑ i, q i.1 * q i.2 * ga (s i.1 + s i.2 + u) (c i.1) (c i.2)
  have := (Has.sum univ fun i _ => Has.sum univ fun j _ => (gac (add_pos (h i) (half_pos p)) (add_pos (h j) (half_pos p)) (c i) (c j)).mul (q i*q j)).2
  --> this : ∫ (x : Space), (fun x => ∑ i, ∑ i_1, q i * q i_1 * (ga (s i + u / 2) (c i) x * ga (s i_1 + u / 2) (c i_1) x)) x = ∑ i, ∑ i_1, q i * q i_1 * ga (s i + u / 2 + (s i_1 + u / 2)) (c i) (c i_1)
  simp only [add_add_add_comm _ (u/2), add_halves] at this
  --> this : ∫ (x : Space), … = ∑ x, ∑ x_1, q x * q x_1 * ga (s x + s x_1 + u) (c x) (c x_1)
  rw [Fintype.sum_prod_type, ← this]
  --> ⊢ 0 ≤ ∫ (x : Space), ∑ i, ∑ i_1, q i * q i_1 * (ga (s i + u / 2) (c i) x * ga (s i_1 + u / 2) (c i_1) x)
  refine integral_nonneg fun x => (mul_self_nonneg (∑ i, q i*ga (s i+u/2) (c i) x)).trans_eq ?_
  --> x : Space  ⊢ (∑ i, q i * ga (s i + u / 2) (c i) x) * ∑ i, q i * ga (s i + u / 2) (c i) x = …
  rw [sum_mul_sum]; sc i hi; sc j hj; /-> i : ι;  hi : i ∈ univ;  j : ι;  hj : j ∈ univ  ⊢ q i * ga (s i + u / 2) (c i) x * (q j * ga (s j + u / 2) (c j) x) = q i * q j * (ga (s i + u / 2) (c i) x * ga (s j + u / 2) (c j) x) -/ ring
lemma half {n} (x : Fin n → Space) : ∑ i, ∑ j ∈ Iio i, 1/‖x i-x j‖ = 1/2*∑ i, ∑ j, 1/‖x j-x i‖ := by
  have (i j : Fin n) : 1/‖x j-x i‖ = (if j < i then 1/‖x i-x j‖ else 0)+(if i < j then 1/‖x j-x i‖ else 0) := by
    rcases lt_trichotomy i j with h|h|h
    --> h : i < j
    · simp [h, h.not_gt]
    --> h : i = j
    · simp [h]
    --> h : j < i
    · simp [h, h.not_gt, norm_sub_rev]
  rw [sum_congr rfl fun i _ => sum_congr rfl fun j (_ : j ∈ univ) => this i j]
  --> ⊢ ∑ i, ∑ j < i, 1 / ‖x i - x j‖ = 1 / 2 * ∑ i, ∑ j, ((if j < i then 1 / ‖x i - x j‖ else 0) + if i < j then 1 / ‖x j - x i‖ else 0)
  simp only [sum_add_distrib]; rw [sum_comm (f := fun i j : Fin n => if i < j then 1/‖x j-x i‖ else 0)]
  --> ⊢ ∑ i, ∑ j < i, 1 / ‖x i - x j‖ = 1 / 2 * ((∑ x_1, ∑ x_2, if x_2 < x_1 then 1 / ‖x x_1 - x x_2‖ else 0) + ∑ y, ∑ x_1, if x_1 < y then 1 / ‖x y - x x_1‖ else 0)
  simp only [← sum_filter, filter_gt_eq_Iio]; /-> ⊢ ∑ i, ∑ j < i, 1 / ‖x i - x j‖ = 1 / 2 * (∑ i, ∑ j < i, 1 / ‖x i - x j‖ + ∑ i, ∑ j < i, 1 / ‖x i - x j‖) -/ ring
lemma onsager {ι} [Fintype ι] (q s : ι → ℝ) (c : ι → Space) (h : ∀ i, 0 < s i) {n} (x : Fin n → Space) (hx : x.Injective) (e : Fin n → ℝ) (he : ∀ i, 0 < e i) :
    ∑ i, (∑ k, q k*Ph (1/(2*π*e i^2)+s k) (c k) (x i) - e i) - (∑ i, ∑ j, q i*q j*Ph (s i+s j) (c i) (c j))/2 ≤ ∑ i, ∑ j ∈ Iio i, 1/‖x i-x j‖ := by
  let t i := 1/(2*π*e i^2)
  have ht (i) : 0 < t i := by have := he i; /-> this : 0 < e i -/ positivity
  have a := Phpsd (Sum.elim q fun _ => -1) (Sum.elim s t) (Sum.elim c x) (by rintro (i|i); /-> i : ι  ⊢ 0 < Sum.elim s t (Sum.inl i) -/ exacts [h i, ht i])
  --> a : 0 ≤ ∑ i, ∑ j, Sum.elim q (fun x => -1) i * Sum.elim q (fun x => -1) j * Ph (Sum.elim s t i + Sum.elim s t j) (Sum.elim c x i) (Sum.elim c x j)
  have b (i j) : Ph (t i+t j) (x i) (x j) ≤ 1/‖x j-x i‖ + if j = i then 2*e i else 0 := by
    split_ifs with p
    --> p : j = i  ⊢ Ph (t i + t j) (x i) (x j) ≤ 1 / ‖x j - x i‖ + 2 * e i
    · have := he i
      --> this : 0 < e i
      rw [p, Phd (add_pos (ht i) (ht i)), show π*(t i+t i) = (e i)⁻¹^2 by simp only [t]; field_simp; ring, sqrt_sq (by positivity)]; /-> ⊢ 2 / (e i)⁻¹ ≤ 1 / ‖x i - x i‖ + 2 * e i -/ simp
    --> p : ¬j = i  ⊢ Ph (t i + t j) (x i) (x j) ≤ 1 / ‖x j - x i‖ + 0
    · simpa using Phl (add_pos (ht i) (ht j)).le (hx.ne p)
  have b := sum_le_sum fun i (_ : i ∈ univ) => sum_le_sum fun j (_ : j ∈ univ) => b i j
  --> b : ∑ i, ∑ i_1, Ph (t i + t i_1) (x i) (x i_1) ≤ ∑ i, ∑ i_1, (1 / ‖x i_1 - x i‖ + if i_1 = i then 2 * e i else 0)
  simp only [sum_add_distrib, sum_ite_eq', mem_univ, if_true, ← mul_sum] at b
  --> b : ∑ i, ∑ i_1, Ph (t i + t i_1) (x i) (x i_1) ≤ ∑ x_1, ∑ x_2, 1 / ‖x x_2 - x x_1‖ + 2 * ∑ i, e i
  simp [sum_add_distrib] at a
  --> a : 0 ≤ ∑ a₁, ∑ a₁_1, q a₁ * q a₁_1 * Ph (s a₁ + s a₁_1) (c a₁) (c a₁_1) + -∑ x_1, ∑ x_2, q x_2 * Ph (t x_1 + s x_2) (x x_1) (c x_2) + (∑ x_1, ∑ x_2, Ph (t x_1 + t x_2) (x x_1) (x x_2) + -∑ a₁, ∑ x_1, q a₁ * Ph (s a₁ + t x_1) (c a₁) (x x_1))
  rw [sum_comm (f := fun k i => q k*Ph (s k+t i) (c k) (x i))] at a
  --> a : 0 ≤ … + (… + -∑ y, ∑ x_1, q x_1 * Ph (s x_1 + t y) (c x_1) (x y))
  simp only [fun k i => add_comm (s k) (t i), fun u i k => Phs u (x i) (c k)] at a
  --> a : 0 ≤ … + -∑ x_1, ∑ x_2, q x_2 * Ph (t x_1 + s x_2) (c x_2) (x x_1) + (… + -∑ x_1, ∑ x_2, q x_2 * Ph (t x_1 + s x_2) (c x_2) (x x_1))
  rw [half, sum_sub_distrib]; simp only [t] at a b; linarith
abbrev ee (k : Fin 3) : Space := EuclideanSpace.single k 1
lemma gaC (s c) : ContDiff ℝ (⊤:ℕ∞) (ga s c) := (((contDiff_id.sub contDiff_const).norm_sq ℝ).neg.div_const _).exp.div_const _
lemma gaD (s c x k) : fderiv ℝ (ga s c) x (ee k) = -2/s*(x k-c k)*ga s c x := by
  have := (((((hasFDerivAt_id (𝕜 := ℝ) x).sub_const c).norm_sq.neg.mul_const s⁻¹).exp).mul_const (√(π*s)^3)⁻¹).fderiv
  --> this : fderiv ℝ (fun y => rexp ((-fun x => ‖id x - c‖ ^ 2) y * s⁻¹) * (√(π * s) ^ 3)⁻¹) x = (√(π * s) ^ 3)⁻¹ • rexp ((-fun x => ‖id x - c‖ ^ 2) x * s⁻¹) • s⁻¹ • -(2 • (innerSL ℝ) (id x - c) ∘SL ContinuousLinearMap.id ℝ Space)
  erw [this]; simp [ga, EuclideanSpace.inner_single_right, div_eq_mul_inv]; /-> ⊢ (√(π * s) ^ 3)⁻¹ * (rexp (-(‖x - c‖ ^ 2 * s⁻¹)) * (s⁻¹ * (2 * (x.ofLp k - c.ofLp k)))) = 2 * s⁻¹ * (x.ofLp k - c.ofLp k) * (rexp (-(‖x - c‖ ^ 2 * s⁻¹)) * (√(π * s) ^ 3)⁻¹) -/ ring
lemma mom1 {s : ℝ} (h : 0 < s) (a b c : ℝ) : Has (fun x : ℝ => (a*x^2+b*x+c)*(exp (-s⁻¹*x^2)/√(π*s))) (a*s/2+c) := by
  have I (n : ℕ) : Integrable fun x : ℝ => x^n*exp (-s⁻¹*x^2) := by
    simpa using integrable_rpow_mul_exp_neg_mul_sq (inv_pos.2 h) (s := n) (by linarith [n.cast_nonneg (α := ℝ)])
  have D (n : ℕ) : Has (fun x : ℝ => n*(x^(n-1)*exp (-s⁻¹*x^2))-2/s*(x^(n+1)*exp (-s⁻¹*x^2))) 0 := by
    have J := ((I (n-1)).const_mul n).sub ((I (n+1)).const_mul (2/s))
    --> J : Integrable ((fun x => ↑n * (x ^ (n - 1) * rexp (-s⁻¹ * x ^ 2))) - fun x => 2 / s * (x ^ (n + 1) * rexp (-s⁻¹ * x ^ 2))) volume
    refine ⟨J, integral_eq_zero_of_hasDerivAt_of_integrable (fun x => ?_) J (I n)⟩
    --> x : ℝ  ⊢ HasDerivAt (fun x => x ^ n * rexp (-s⁻¹ * x ^ 2)) (… - …) x
    refine ((hasDerivAt_pow n x).mul ((hasDerivAt_pow 2 x).const_mul (-s⁻¹)).exp).congr_deriv ?_
    --> ⊢ ↑n * x ^ (n - 1) * rexp (-s⁻¹ * x ^ 2) + x ^ n * (rexp (-s⁻¹ * x ^ 2) * (-s⁻¹ * (↑2 * x ^ (2 - 1)))) = … - …
    simp; /-> ⊢ ↑n * x ^ (n - 1) * rexp (-(s⁻¹ * x ^ 2)) + -(x ^ n * (rexp (-(s⁻¹ * x ^ 2)) * (s⁻¹ * (2 * x)))) = ↑n * (x ^ (n - 1) * rexp (-(s⁻¹ * x ^ 2))) - 2 / s * (x ^ (n + 1) * rexp (-(s⁻¹ * x ^ 2))) -/ ring
  have z : Has _ _ := ⟨integrable_exp_neg_mul_sq (inv_pos.2 h), integral_gaussian _⟩
  --> z : Has (fun x => rexp (-s⁻¹ * x ^ 2)) √(π / s⁻¹)
  refine ((((z.mul (a*s/2+c)).sub ((D 0).mul (b*s/2))).sub ((D 1).mul (a*s/2))).mul (1/√(π*s))).cg (fun x => ?_) ?_
  --> x : ℝ
  --> ⊢ 1 / √(π * s) * ((a * s / 2 + c) * rexp (-s⁻¹ * x ^ 2) - b * s / 2 * (↑0 * (x ^ (0 - 1) * rexp (-s⁻¹ * x ^ 2)) - 2 / s * (x ^ (0 + 1) * rexp (-s⁻¹ * x ^ 2))) - a * s / 2 * (↑1 * (x ^ (1 - 1) * rexp (-s⁻¹ * x ^ 2)) - 2 / s * (x ^ (1 + 1) * rexp (-s⁻¹ * x ^ 2)))) = …
  · generalize exp _ = y; norm_num; field_simp; /-> y : ℝ  ⊢ y * (s * a + 2 * c + 2 * b * x - a * (s - 2 * x ^ 2)) = 2 * y * (x * (a * x + b) + c) -/ ring
  --> ⊢ 1 / √(π * s) * ((a * s / 2 + c) * √(π / s⁻¹) - b * s / 2 * 0 - a * s / 2 * 0) = a * s / 2 + c
  · simp; /-> ⊢ (√(π * s))⁻¹ * ((a * s / 2 + c) * √(π * s)) = a * s / 2 + c -/ field_simp
lemma mom {s} (h : 0 < s) (c : Space) (k) (a b : ℝ) : Has (fun x : Space => (x k-a)*(x k-b)*ga s c x) (s/2+(c k-a)*(c k-b)) := by
  have p := Has.prod fun i : Fin 3 => mom1 h (if i = k then 1 else 0) (if i = k then 2*c k-a-b else 0) (if i = k then (c k-a)*(c k-b) else 1)
  --> p : Has (fun x => ∏ i, ((if i = k then 1 else 0) * x i ^ 2 + (if i = k then 2 * c.ofLp k - a - b else 0) * x i + if i = k then (c.ofLp k - a) * (c.ofLp k - b) else 1) * (rexp (-s⁻¹ * x i ^ 2) / √(π * s))) (∏ i, ((if i = k then 1 else 0) * s / 2 + if i = k then (c.ofLp k - a) * (c.ofLp k - b) else 1))
  have m := (PiLp.volume_preserving_ofLp (Fin 3)).comp (measurePreserving_sub_right volume c)
  --> m : MeasurePreserving (WithLp.ofLp ∘ fun x => x - c) volume volume
  have e := ((MeasurableEquiv.subRight c).trans (MeasurableEquiv.toLp 2 (Fin 3 → ℝ)).symm).measurableEmbedding
  --> e : MeasurableEmbedding ⇑((MeasurableEquiv.subRight c).trans (MeasurableEquiv.toLp 2 (Fin 3 → ℝ)).symm)
  refine Has.cg ⟨m.integrable_comp_of_integrable p.1, (m.integral_comp e _).trans p.2⟩ (fun x => ?_) ?_
  --> x : Space
  --> ⊢ ((fun x => ∏ i, ((if i = k then 1 else 0) * x i ^ 2 + (if i = k then 2 * c.ofLp k - a - b else 0) * x i + if i = k then (c.ofLp k - a) * (c.ofLp k - b) else 1) * (rexp (-s⁻¹ * x i ^ 2) / √(π * s))) ∘ WithLp.ofLp ∘ fun x => x - c) x = …
  · rw [ga, show -‖x-c‖^2/s = -s⁻¹*(x 0-c 0)^2+ -s⁻¹*(x 1-c 1)^2+ -s⁻¹*(x 2-c 2)^2 by simp [nsq]; ring, exp_add, exp_add]
    --> ⊢ … = (x.ofLp k - a) * (x.ofLp k - b) * (rexp (-s⁻¹ * (x.ofLp 0 - c.ofLp 0) ^ 2) * rexp (-s⁻¹ * (x.ofLp 1 - c.ofLp 1) ^ 2) * rexp (-s⁻¹ * (x.ofLp 2 - c.ofLp 2) ^ 2) / √(π * s) ^ 3)
    simp only [Function.comp, Fin.prod_univ_three]
    fin_cases k <;> simp <;> ring
  --> ⊢ ∏ i, ((if i = k then 1 else 0) * s / 2 + if i = k then (c.ofLp k - a) * (c.ofLp k - b) else 1) = s / 2 + (c.ofLp k - a) * (c.ofLp k - b)
  · fin_cases k <;> simp [Fin.prod_univ_three]
lemma gak {s t} (hs : 0 < s) (ht : 0 < t) (c d) : Has (fun x => ∑ k, fderiv ℝ (ga s c) x (ee k)*fderiv ℝ (ga t d) x (ee k)/2) (ga (s+t) c d*(3/(s+t)-2*‖d-c‖^2/(s+t)^2)) := by
  refine (Has.sum univ fun k _ => (mom (s := s*t/(s+t)) (by positivity) (mid s t c d) k (c k) (d k)).mul (2/s/t*ga (s+t) c d)).cg (fun x => ?_) ?_
  --> x : Space
  --> ⊢ ∑ i, 2 / s / t * ga (s + t) c d * ((x.ofLp i - c.ofLp i) * (x.ofLp i - d.ofLp i) * ga (s * t / (s + t)) (mid s t c d) x) = …
  · sc k hk; rw [gaD, gaD]; /-> k : Fin 3;  hk : k ∈ univ  ⊢ 2 / s / t * ga (s + t) c d * ((x.ofLp k - c.ofLp k) * (x.ofLp k - d.ofLp k) * …) = -2 / s * (x.ofLp k - c.ofLp k) * ga s c x * (-2 / t * (x.ofLp k - d.ofLp k) * ga t d x) / 2 -/ linear_combination -2/s/t*(x k-c k)*(x k-d k)*gam hs ht c d x
  --> ⊢ ∑ i, 2 / s / t * ga (s + t) c d * (s * t / (s + t) / 2 + ((mid s t c d).ofLp i - c.ofLp i) * ((mid s t c d).ofLp i - d.ofLp i)) = ga (s + t) c d * …
  · simp [Fin.sum_univ_three, nsq, mid]; field_simp; ring
section
open scoped RealInnerProductSpace
variable {V : Type} [NormedAddCommGroup V] [InnerProductSpace ℝ V] (Γ : Submodule ℝ (V × V))
def Eig (l : ℝ) : Submodule ℝ V := Γ.comap (LinearMap.id.prod (l • LinearMap.id))
lemma pyth {Y : Fin 4 → V} (o : Orthonormal ℝ Y) (f : V) : ⟪f-∑ a, ⟪f,Y a⟫ • Y a, f-∑ a, ⟪f,Y a⟫ • Y a⟫ = ⟪f,f⟫-∑ a, ⟪f,Y a⟫^2 := by
  rw [real_inner_sub_sub_self, o.inner_sum]; simp only [inner_sum, real_inner_smul_right, conj_trivial, sq]; /-> ⊢ ⟪f, f⟫ - 2 * ∑ x, ⟪f, Y x⟫ * ⟪f, Y x⟫ + ∑ x, ⟪f, Y x⟫ * ⟪f, Y x⟫ = ⟪f, f⟫ - ∑ x, ⟪f, Y x⟫ * ⟪f, Y x⟫ -/ ring
lemma gapA (sy : ∀ p ∈ Γ, ∀ q ∈ Γ, ⟪p.1,q.2⟫ = ⟪p.2,q.1⟫) {Y : Fin 4 → V} (o : Orthonormal ℝ Y) (μ : Fin 4 → ℝ) (hY : ∀ a, (Y a, μ a • Y a) ∈ Γ) (hμ : ∀ a, μ a < 6)
    (de : Dense (↑(Submodule.span ℝ (Set.range Y) ⊔ ⨆ l : Set.Ici (6:ℝ), Eig Γ l) : Set V)) (f : V) (D : ℝ) (h : ∀ p ∈ Γ, 2*⟪f,p.2⟫-⟪p.1,p.2⟫ ≤ D) :
    6*(⟪f,f⟫-∑ a, ⟪f,Y a⟫^2)+∑ a, μ a*⟪f,Y a⟫^2 ≤ D := by
  rw [← pyth o]
  --> ⊢ 6 * ⟪f - ∑ a, ⟪f, Y a⟫ • Y a, f - ∑ a, ⟪f, Y a⟫ • Y a⟫ + ∑ a, μ a * ⟪f, Y a⟫ ^ 2 ≤ D
  set A := ∑ a, ⟪f,Y a⟫ • Y a
  --> ⊢ 6 * ⟪f - A, f - A⟫ + ∑ a, μ a * ⟪f, Y a⟫ ^ 2 ≤ D
  let B := ∑ a, (⟪f,Y a⟫*μ a) • Y a
  have AB : (A,B) ∈ Γ := by
    convert Γ.sum_mem fun a (_ : a ∈ univ) => Γ.smul_mem ⟪f,Y a⟫ (hY a)
    --> ⊢ A = (∑ i, ⟪f, Y i⟫ • (Y i, μ i • Y i)).1
    all_goals simp [A, B, Prod.fst_sum, Prod.snd_sum, mul_smul]
  have z (c : Fin 4 → ℝ) : ⟪f-A, ∑ a, c a • Y a⟫ = 0 := by
    rw [inner_sub_left, o.inner_sum]; /-> ⊢ ⟪f, ∑ a, c a • Y a⟫ - ∑ i, (starRingEnd ℝ) ⟪f, Y i⟫ * c i = 0 -/ simp [inner_sum, real_inner_smul_right, mul_comm]
  have ab : ⟪A,B⟫ = ∑ a, μ a*⟪f,Y a⟫^2 := by rw [o.inner_sum]; simp only [conj_trivial]; sc i hi; /-> i : Fin 4;  hi : i ∈ univ  ⊢ ⟪f, Y i⟫ * (⟪f, Y i⟫ * μ i) = μ i * ⟪f, Y i⟫ ^ 2 -/ ring
  have ort {x y : V} {a b : ℝ} (p : (x,a • x) ∈ Γ) (q : (y,b • y) ∈ Γ) (n : b ≠ a) : ⟪x,y⟫ = 0 := by
    simpa [real_inner_smul_right, real_inner_smul_left, n] using sy _ p _ q
  suffices ∀ p, 6*(2*⟪f-A,p⟫-⟪p,p⟫)+⟪A,B⟫ ≤ D by linarith [this (f-A)]
  refine de.induction (fun p hp => ?_) (isClosed_le (by fun_prop) continuous_const)
  --> p : V;  hp : p ∈ ↑(Submodule.span ℝ (Set.range Y) ⊔ ⨆ l, Eig Γ ↑l)
  obtain ⟨y, hy, p, hp2, rfl⟩ := Submodule.mem_sup.1 hp
  --> y : V;  hy : y ∈ Submodule.span ℝ (Set.range Y);  hp2 : p ∈ ⨆ l, Eig Γ ↑l
  --> hp : y + p ∈ ↑(Submodule.span ℝ (Set.range Y) ⊔ ⨆ l, Eig Γ ↑l)
  --> ⊢ 6 * (2 * ⟪f - A, y + p⟫ - ⟪y + p, y + p⟫) + ⟪A, B⟫ ≤ D
  obtain ⟨c, rfl⟩ := (Submodule.mem_span_range_iff_exists_fun ℝ).1 hy
  --> c : Fin 4 → ℝ;  hy : ∑ i, c i • Y i ∈ Submodule.span ℝ (Set.range Y)
  --> hp : ∑ i, c i • Y i + p ∈ ↑(Submodule.span ℝ (Set.range Y) ⊔ ⨆ l, Eig Γ ↑l)
  --> ⊢ 6 * (2 * ⟪f - A, ∑ i, c i • Y i + p⟫ - ⟪∑ i, c i • Y i + p, ∑ i, c i • Y i + p⟫) + ⟪A, B⟫ ≤ D
  obtain ⟨e, he, rfl⟩ := (Submodule.mem_iSup_iff_exists_finsupp _ _).1 hp2
  --> e : ↑(Set.Ici 6) →₀ V;  he : ∀ (i : ↑(Set.Ici 6)), e i ∈ Eig Γ ↑i
  --> hp2 : (e.sum fun _i xi => xi) ∈ ⨆ l, Eig Γ ↑l
  --> hp : (∑ i, c i • Y i + e.sum fun _i xi => xi) ∈ ↑(Submodule.span ℝ (Set.range Y) ⊔ ⨆ l, Eig Γ ↑l)
  --> ⊢ 6 * (2 * ⟪f - A, ∑ i, c i • Y i + e.sum fun _i xi => xi⟫ - ⟪∑ i, c i • Y i + e.sum fun _i xi => xi, ∑ i, c i • Y i + e.sum fun _i xi => xi⟫) + ⟪A, B⟫ ≤ D
  replace he : ∀ l, (e l, l.1 • e l) ∈ Γ := he
  have l6 (l : Set.Ici (6:ℝ)) : 0 < l.1 := lt_of_lt_of_le (by norm_num) l.2
  simp only [Finsupp.sum]
  --> ⊢ 6 * (2 * ⟪f - A, ∑ i, c i • Y i + ∑ x ∈ e.support, e x⟫ - ⟪∑ i, c i • Y i + ∑ x ∈ e.support, e x, ∑ i, c i • Y i + ∑ x ∈ e.support, e x⟫) + ⟪A, B⟫ ≤ D
  set p := ∑ l ∈ e.support, e l
  --> ⊢ 6 * (2 * ⟪f - A, ∑ i, c i • Y i + p⟫ - ⟪∑ i, c i • Y i + p, ∑ i, c i • Y i + p⟫) + ⟪A, B⟫ ≤ D
  let w := ∑ l ∈ e.support, (6/l.1) • e l
  have W : (w,(6:ℝ) • p) ∈ Γ := by
    convert Γ.sum_mem fun l (_ : l ∈ e.support) => Γ.smul_mem (6/l.1) (he l)
    --> ⊢ w = (∑ i ∈ e.support, (6 / ↑i) • (e i, ↑i • e i)).1
    all_goals simp [w, p, Prod.fst_sum, Prod.snd_sum, smul_smul, (l6 _).ne', smul_sum]
  have wp : ⟪w,p⟫ ≤ ⟪p,p⟫ := by
    simp only [w, p, sum_inner, inner_sum, real_inner_smul_left]
    --> ⊢ ∑ x ∈ e.support, ∑ x_1 ∈ e.support, 6 / ↑x_1 * ⟪e x_1, e x⟫ ≤ ∑ x ∈ e.support, ∑ i ∈ e.support, ⟪e i, e x⟫
    refine sum_le_sum fun a _ => sum_le_sum fun b _ => mul_le_of_le_one_left ?_ ((div_le_one (l6 _)).2 (Subtype.prop (p := (· ∈ Set.Ici (6:ℝ))) _))
    --> a : ↑(Set.Ici 6);  x✝¹ : a ∈ e.support;  b : ↑(Set.Ici 6);  x✝ : b ∈ e.support  ⊢ 0 ≤ ⟪e b, e a⟫
    by_cases n : a = b
    --> n : a = b
    · rw [n]; /-> ⊢ 0 ≤ ⟪e b, e b⟫ -/ exact real_inner_self_nonneg
    --> n : ¬a = b
    · exact (ort (he _) (he _) (by grind)).ge
  have yp : ⟪∑ a, c a • Y a, p⟫ = 0 := by
    simp [p, sum_inner, inner_sum, real_inner_smul_left, fun a l => ort (hY a) (he l) ((hμ a).trans_le l.2).ne']
  have k := h _ (Γ.add_mem AB W)
  --> k : 2 * ⟪f, ((A, B) + (w, 6 • p)).2⟫ - ⟪((A, B) + (w, 6 • p)).1, ((A, B) + (w, 6 • p)).2⟫ ≤ D
  have s := sy _ W _ AB
  --> s : ⟪(w, 6 • p).1, (A, B).2⟫ = ⟪(w, 6 • p).2, (A, B).1⟫
  have z1 : ⟪f-A,B⟫ = 0 := z _
  rw [real_inner_add_add_self, inner_add_right, z, yp]
  --> ⊢ 6 * (2 * (0 + ⟪f - A, p⟫) - (⟪∑ i, c i • Y i, ∑ i, c i • Y i⟫ + 2 * 0 + ⟪p, p⟫)) + ⟪A, B⟫ ≤ D
  simp only [Prod.mk_add_mk, inner_add_left, inner_add_right, inner_sub_left, real_inner_smul_left, real_inner_smul_right] at k s z1 ⊢
  --> k : 2 * (⟪f, B⟫ + 6 * ⟪f, p⟫) - (⟪A, B⟫ + ⟪w, B⟫ + (6 * ⟪A, p⟫ + 6 * ⟪w, p⟫)) ≤ D
  --> s : ⟪w, B⟫ = 6 * ⟪p, A⟫;  z1 : ⟪f, B⟫ - ⟪A, B⟫ = 0
  --> ⊢ 6 * (2 * (0 + (⟪f, p⟫ - ⟪A, p⟫)) - (⟪∑ i, c i • Y i, ∑ i, c i • Y i⟫ + 2 * 0 + ⟪p, p⟫)) + ⟪A, B⟫ ≤ D
  linarith [real_inner_comm A p, real_inner_self_nonneg (x := ∑ a, c a • Y a)]
def TT (Y : Fin 4 → V) (n : ℝ) := Submodule.span ℝ {e | ∃ l < n, (e,l • e) ∈ Γ ∧ (6 ≤ l ∨ e ∈ Set.range Y)}
lemma TTm (Y : Fin 4 → V) {n m} (h : n ≤ m) : TT Γ Y n ≤ TT Γ Y m := Submodule.span_mono fun _ ⟨l,a,b⟩ => ⟨l,a.trans_le h,b⟩
lemma TTs (Y : Fin 4 → V) {n m : ℝ} (h6 : 6 ≤ n) (h : n < m) {p q} (hq : q ∈ TT Γ Y n) (hp : (p,n • p-q) ∈ Γ) : p ∈ TT Γ Y m := by
  have : ∃ s ∈ TT Γ Y n, (s,n • s-q) ∈ Γ := by
    clear hp
    induction hq using Submodule.span_induction with
    | mem x hx =>
      --> x : V;  hx : x ∈ {e | ∃ l < n, (e, l • e) ∈ Γ ∧ (6 ≤ l ∨ e ∈ Set.range Y)}
      --> ⊢ ∃ s ∈ TT Γ Y n, (s, n • s - x) ∈ Γ
      have ⟨l,a,b,_⟩ := hx
      --> l : ℝ;  a : l < n;  b : (x, l • x) ∈ Γ;  right✝ : 6 ≤ l ∨ x ∈ Set.range Y
      refine ⟨(n-l)⁻¹ • x, Submodule.smul_mem _ _ (Submodule.subset_span hx), ?_⟩
      --> ⊢ ((n - l)⁻¹ • x, n • (n - l)⁻¹ • x - x) ∈ Γ
      convert Γ.smul_mem (n-l)⁻¹ b using 1
      --> ⊢ ((n - l)⁻¹ • x, n • (n - l)⁻¹ • x - x) = (n - l)⁻¹ • (x, l • x)
      have := (sub_pos.2 a).ne'
      --> this : n - l ≠ 0
      refine Prod.ext rfl ?_; dsimp; match_scalars; field_simp; /-> ⊢ n - (n - l) = l -/ ring
    --> ⊢ ∃ s ∈ TT Γ Y n, (s, n • s - 0) ∈ Γ
    | zero => exact ⟨0, zero_mem _, by rw [smul_zero, sub_zero]; /-> ⊢ (0, 0) ∈ Γ -/ exact Γ.zero_mem⟩
    | add x y _ _ a b =>
      --> x y : V;  hx✝ : x ∈ Submodule.span ℝ {e | ∃ l < n, (e, l • e) ∈ Γ ∧ (6 ≤ l ∨ e ∈ Set.range Y)}
      --> hy✝ : y ∈ Submodule.span ℝ {e | ∃ l < n, (e, l • e) ∈ Γ ∧ (6 ≤ l ∨ e ∈ Set.range Y)}
      --> a : ∃ s ∈ TT Γ Y n, (s, n • s - x) ∈ Γ;  b : ∃ s ∈ TT Γ Y n, (s, n • s - y) ∈ Γ
      --> ⊢ ∃ s ∈ TT Γ Y n, (s, n • s - (x + y)) ∈ Γ
      obtain ⟨s,a,a'⟩ := a; obtain ⟨t,b,b'⟩ := b
      --> s : V;  a : s ∈ TT Γ Y n;  a' : (s, n • s - x) ∈ Γ;  t : V;  b : t ∈ TT Γ Y n
      --> b' : (t, n • t - y) ∈ Γ
      refine ⟨s+t, add_mem a b, ?_⟩; convert Γ.add_mem a' b' using 1; refine Prod.ext rfl ?_; dsimp; /-> ⊢ n • (s + t) - (x + y) = n • s - x + (n • t - y) -/ module
    | smul c x _ a =>
      --> c : ℝ;  x : V;  hx✝ : x ∈ Submodule.span ℝ {e | ∃ l < n, (e, l • e) ∈ Γ ∧ (6 ≤ l ∨ e ∈ Set.range Y)}
      --> a : ∃ s ∈ TT Γ Y n, (s, n • s - x) ∈ Γ  ⊢ ∃ s ∈ TT Γ Y n, (s, n • s - c • x) ∈ Γ
      obtain ⟨s,a,a'⟩ := a
      --> s : V;  a : s ∈ TT Γ Y n;  a' : (s, n • s - x) ∈ Γ
      refine ⟨c • s, Submodule.smul_mem _ _ a, ?_⟩; convert Γ.smul_mem c a' using 1; refine Prod.ext rfl ?_; dsimp; /-> ⊢ n • c • s - c • x = c • (n • s - x) -/ module
  obtain ⟨s,a,b⟩ := this
  --> s : V;  a : s ∈ TT Γ Y n;  b : (s, n • s - q) ∈ Γ
  rw [← sub_add_cancel p s]
  --> ⊢ p - s + s ∈ TT Γ Y m
  refine add_mem (Submodule.subset_span ⟨n,h,?_,.inl h6⟩) (TTm Γ Y h.le a)
  --> ⊢ (p - s, n • (p - s)) ∈ Γ
  convert Γ.sub_mem hp b using 1; refine Prod.ext rfl ?_; dsimp; /-> ⊢ n • (p - s) = n • p - q - (n • s - q) -/ module
end
abbrev Sp : Type := Metric.sphere (0:Space) 1
instance spM : MeasureSpace Sp := ⟨(volume : Measure Space).toSphere⟩
instance : IsFiniteMeasure (volume : Measure Sp) := inferInstanceAs (IsFiniteMeasure (volume : Measure Space).toSphere)
instance : NeZero (volume : Measure Sp) := ⟨Measure.toSphere_ne_zero _⟩
lemma sI {f : Sp → ℝ} (h : Continuous f) : Integrable f := h.integrable_of_hasCompactSupport (.of_compactSpace _)
lemma sH (f : Sp → ℝ) (h : Continuous f := by fun_prop) : Has f (∫ x, f x) := .of (sI h)
lemma sC {F : ℝ → Sp → ℝ} (h : Continuous fun p : ℝ × Sp => F p.1 p.2) : Continuous fun r => ∫ o, F r o := by
  simpa using continuous_parametric_integral_of_continuous (μ := volume) (f := F) h isCompact_univ
lemma sD {F G : ℝ → Sp → ℝ} (h : ∀ r, Continuous (F r)) (k : Continuous fun p : ℝ × Sp => G p.1 p.2) (d : ∀ r o, HasDerivAt (F · o) (G r o) r) (r) : HasDerivAt (fun r => ∫ o, F r o) (∫ o, G r o) r := …  -- left out, as it's proved elsewhere
lemma sR (T : Space ≃ₗᵢ[ℝ] Space) {f : Space → ℝ} (c : Continuous f) : ∫ o : Sp, f (T o) = ∫ o : Sp, f o := by
  let t (o : Sp) : Sp := ⟨T o, by simp⟩
  have m : Measurable t := Continuous.measurable (by fun_prop)
  have : Measure.map t volume = volume := by
    ext s hs
    --> s : Set Sp;  hs : MeasurableSet s  ⊢ (Measure.map t volume) s = volume s
    rw [Measure.map_apply m hs]
    --> ⊢ volume (t ⁻¹' s) = volume s
    change Measure.toSphere _ _ = Measure.toSphere _ _
    --> ⊢ volume.toSphere (t ⁻¹' s) = volume.toSphere s
    rw [Measure.toSphere_apply' _ hs, Measure.toSphere_apply' _ (m hs)]; congr 1
    --> ⊢ volume (Set.Ioo 0 1 • Subtype.val '' t ⁻¹' s) = volume (Set.Ioo 0 1 • Subtype.val '' s)
    refine Eq.trans ?_ (T.measurePreserving.measure_preimage_emb T.toHomeomorph.measurableEmbedding _)
    --> ⊢ volume (Set.Ioo 0 1 • Subtype.val '' t ⁻¹' s) = volume (⇑T ⁻¹' (Set.Ioo 0 1 • Subtype.val '' s))
    congr 1; ext x; constructor
    --> x : Space  ⊢ x ∈ Set.Ioo 0 1 • Subtype.val '' t ⁻¹' s → x ∈ ⇑T ⁻¹' (Set.Ioo 0 1 • Subtype.val '' s)
    · rintro ⟨r,hr,_,⟨o,ho,rfl⟩,rfl⟩; /-> r : ℝ;  hr : r ∈ Set.Ioo 0 1;  o : ↑(Metric.sphere 0 1);  ho : o ∈ t ⁻¹' s  ⊢ (fun x1 x2 => x1 • x2) r ↑o ∈ ⇑T ⁻¹' (Set.Ioo 0 1 • Subtype.val '' s) -/ exact ⟨r,hr,_,⟨t o,ho,rfl⟩,by simp [t]⟩
    --> x : Space  ⊢ x ∈ ⇑T ⁻¹' (Set.Ioo 0 1 • Subtype.val '' s) → x ∈ Set.Ioo 0 1 • Subtype.val '' t ⁻¹' s
    · rintro ⟨r,hr,_,⟨o,ho,rfl⟩,e⟩
      --> r : ℝ;  hr : r ∈ Set.Ioo 0 1;  o : ↑(Metric.sphere 0 1);  ho : o ∈ s
      --> e : (fun x1 x2 => x1 • x2) r ↑o = T x
      exact ⟨r,hr,_,⟨⟨T.symm o,by simp⟩,by simpa [t] using ho,rfl⟩,T.injective (by simpa using e)⟩
  conv_rhs => rw [← this]
  --> ⊢ ∫ (o : Sp), f (T ↑o) = ∫ (o : Sp), f ↑o ∂Measure.map t volume
  rw [integral_map m.aemeasurable (Continuous.aestronglyMeasurable (by fun_prop))]
def Ro (k : Fin 3) : Space →L[ℝ] Space := (EuclideanSpace.proj (k+1)).smulRight (ee (k+2)) - (EuclideanSpace.proj (k+2)).smulRight (ee (k+1))
lemma ibp0 {f : Space → ℝ} (c : ContDiff ℝ 1 f) (k) : ∫ o : Sp, fderiv ℝ f o (Ro k o) = 0 := by
  have c0 := c.continuous
  --> c0 : Continuous f
  have c1 := c.continuous_fderiv one_ne_zero
  --> c1 : Continuous (fderiv ℝ f)
  let T (t : ℝ) (x : Space) := x+sin t • Ro k x+(1-cos t) • Ro k (Ro k x)
  have e (t) : ∫ o : Sp, f (T t o) = ∫ o : Sp, f o := by
    refine sR (LinearIsometry.toLinearIsometryEquiv ⟨(ContinuousLinearMap.id ℝ Space+sin t • Ro k+(1-cos t) • (Ro k).comp (Ro k)).toLinearMap, fun x => ?_⟩ rfl) c0
    --> x : Space  ⊢ ‖↑(ContinuousLinearMap.id ℝ Space + sin t • Ro k + (1 - cos t) • Ro k ∘SL Ro k) x‖ = ‖x‖
    rw [← sq_eq_sq₀ (norm_nonneg _) (norm_nonneg _), nsq, nsq]
    --> ⊢ (… x).ofLp 0 ^ 2 + (↑(ContinuousLinearMap.id ℝ Space + sin t • Ro k + (1 - cos t) • Ro k ∘SL Ro k) x).ofLp 1 ^ 2 + (↑(ContinuousLinearMap.id ℝ Space + sin t • Ro k + (1 - cos t) • Ro k ∘SL Ro k) x).ofLp 2 ^ 2 = x.ofLp 0 ^ 2 + x.ofLp 1 ^ 2 + x.ofLp 2 ^ 2
    have := sin_sq_add_cos_sq t
    --> this : sin t ^ 2 + cos t ^ 2 = 1
    fin_cases k <;> simp [Ro] <;> grind
  have := sD (F := fun t o => f (T t o)) (G := fun t o => fderiv ℝ f (T t o) (cos t • Ro k o+sin t • Ro k (Ro k o))) (by intro r; fun_prop) (by simp only [T]; fun_prop) (fun t o => (c.differentiable one_ne_zero _).hasFDerivAt.comp_hasDerivAt t (((((hasDerivAt_sin t).smul_const _).const_add _).add (((hasDerivAt_cos t).const_sub 1).smul_const _)).congr_deriv (by simp))) 0
  --> this : HasDerivAt (fun r => ∫ (o : Sp), f (T r ↑o)) (∫ (o : Sp), (fderiv ℝ f (T 0 ↑o)) (cos 0 • (Ro k) ↑o + sin 0 • (Ro k) ((Ro k) ↑o))) 0
  simp only [e] at this
  --> this : HasDerivAt (fun r => ∫ (o : Sp), f ↑o) … 0
  simpa [T] using this.unique (hasDerivAt_const _ _)
section
open MvPolynomial
open scoped RealInnerProductSpace
abbrev Po := MvPolynomial (Fin 3) ℝ
def ev (p : Po) (x : Space) : ℝ := eval (fun i => x i) p
lemma evC (p) : ContDiff ℝ 1 (ev p) := by
  unfold ev
  induction p using MvPolynomial.induction_on <;> simp <;> fun_prop
@[fun_prop] lemma evc (p) : Continuous (ev p) := (evC p).continuous
lemma evD (p x k) : fderiv ℝ (ev p) x (ee k) = ev (pderiv k p) x := …  -- left out, as it's proved elsewhere
def LL (k : Fin 3) : Po →ₗ[ℝ] Po := (X (k+1) : Po) • (pderiv (k+2)).toLinearMap - (X (k+2) : Po) • (pderiv (k+1)).toLinearMap
def La : Po →ₗ[ℝ] Po := -∑ k, LL k ∘ₗ LL k
lemma evL (p x k) : fderiv ℝ (ev p) x (Ro k x) = ev (LL k p) x := by simp [Ro, evD, LL, ev]
lemma ibp {f : Space → ℝ} (c : ContDiff ℝ 1 f) (p) : Has (fun o : Sp => ∑ k, fderiv ℝ f o (Ro k o)*ev (LL k p) o) (∫ o : Sp, f o*ev (La p) o) := by
  have c0 := c.continuous
  --> c0 : Continuous f
  have c1 := c.continuous_fderiv one_ne_zero
  --> c1 : Continuous (fderiv ℝ f)
  have h (k) : Has (fun o : Sp => f o*ev (LL k (LL k p)) o+ev (LL k p) o*fderiv ℝ f o (Ro k o)) 0 := ⟨sI (by fun_prop), by
    --> k : Fin 3
    --> ⊢ ∫ (x : Sp), (fun o => f ↑o * ev ((LL k) ((LL k) p)) ↑o + ev ((LL k) p) ↑o * (fderiv ℝ f ↑o) ((Ro k) ↑o)) x = 0
    simpa [fderiv_fun_mul (c.differentiable one_ne_zero _) ((evC _).differentiable one_ne_zero _), evL] using ibp0 (c.mul (evC (LL k p))) k⟩
  refine ((sH fun o => f o*ev (La p) o).add (Has.sum univ fun k _ => h k)).cg (fun o => ?_) (by simp)
  --> o : Sp
  --> ⊢ f ↑o * ev (La p) ↑o + ∑ i, (f ↑o * ev ((LL i) ((LL i) p)) ↑o + ev ((LL i) p) ↑o * (fderiv ℝ f ↑o) ((Ro i) ↑o)) = …
  simp [La, ev, Fin.sum_univ_three]; ring
lemma s1 (o : Sp) : o.1 0^2+o.1 1^2+o.1 2^2 = 1 := by rw [← nsq]; simp
lemma pco (i j : Fin 3) (p : Po) : pderiv i (pderiv j p) = pderiv j (pderiv i p) := …  -- left out, as it's much like another proof
lemma LaH {p : Po} {n} (h : p.IsHomogeneous n) (o : Sp) : ev (La p) o = n*(n+1)*ev p o-ev (∑ k, pderiv k (pderiv k p)) o := by
  have e := h.sum_X_mul_pderiv
  --> e : ∑ i, X i * (pderiv i) p = n • p
  have a := congrArg (ev · o) e
  --> a : ev (∑ i, X i * (pderiv i) p) ↑o = ev (n • p) ↑o
  have b k := congrArg (fun p => ev (pderiv k p) o) e
  --> b : ∀ (k : Fin 3), ev ((pderiv k) (∑ i, X i * (pderiv i) p)) ↑o = ev ((pderiv k) (n • p)) ↑o
  have b0 := b 0; have b1 := b 1; have b2 := b 2
  --> b0 : ev ((pderiv 0) (∑ i, X i * (pderiv i) p)) ↑o = ev ((pderiv 0) (n • p)) ↑o
  --> b1 : ev ((pderiv 1) (∑ i, X i * (pderiv i) p)) ↑o = ev ((pderiv 1) (n • p)) ↑o
  --> b2 : ev ((pderiv 2) (∑ i, X i * (pderiv i) p)) ↑o = ev ((pderiv 2) (n • p)) ↑o
  simp [La, LL, ev, Fin.sum_univ_three, pco 1 0, pco 2 0, pco 2 1] at a b0 b1 b2 ⊢
  --> a : (↑o).ofLp 0 * (eval fun i => (↑o).ofLp i) ((pderiv 0) p) + (↑o).ofLp 1 * (eval fun i => (↑o).ofLp i) ((pderiv 1) p) + (↑o).ofLp 2 * (eval fun i => (↑o).ofLp i) ((pderiv 2) p) = ↑n * (eval fun i => (↑o).ofLp i) p
  --> b0 : (↑o).ofLp 0 * (eval fun i => (↑o).ofLp i) ((pderiv 0) ((pderiv 0) p)) + (eval fun i => (↑o).ofLp i) ((pderiv 0) p) + (↑o).ofLp 1 * (eval fun i => (↑o).ofLp i) ((pderiv 0) ((pderiv 1) p)) + (↑o).ofLp 2 * (eval fun i => (↑o).ofLp i) ((pderiv 0) ((pderiv 2) p)) = ↑n * (eval fun i => (↑o).ofLp i) ((pderiv 0) p)
  --> b1 : (↑o).ofLp 0 * (eval fun i => (↑o).ofLp i) ((pderiv 0) ((pderiv 1) p)) + ((↑o).ofLp 1 * (eval fun i => (↑o).ofLp i) ((pderiv 1) ((pderiv 1) p)) + (eval fun i => (↑o).ofLp i) ((pderiv 1) p)) + (↑o).ofLp 2 * (eval fun i => (↑o).ofLp i) ((pderiv 1) ((pderiv 2) p)) = ↑n * (eval fun i => (↑o).ofLp i) ((pderiv 1) p)
  --> b2 : (↑o).ofLp 0 * (eval fun i => (↑o).ofLp i) ((pderiv 0) ((pderiv 2) p)) + (↑o).ofLp 1 * (eval fun i => (↑o).ofLp i) ((pderiv 1) ((pderiv 2) p)) + ((↑o).ofLp 2 * (eval fun i => (↑o).ofLp i) ((pderiv 2) ((pderiv 2) p)) + (eval fun i => (↑o).ofLp i) ((pderiv 2) p)) = ↑n * (eval fun i => (↑o).ofLp i) ((pderiv 2) p)
  --> ⊢ (long)
  linear_combination (norm := (simp only [ev, Fin.sum_univ_three]; ring)) (n+1)*a+o.1 0*b0+o.1 1*b1+o.1 2*b2-(∑ k, ev (pderiv k (pderiv k p)) o)*s1 o
def Ar : ℝ := volume.real (Set.univ : Set Sp)
lemma Ar0 : 0 < Ar := measureReal_univ_pos
lemma smom : (∀ i, ∫ o : Sp, o.1 i = 0) ∧ ∀ i j, ∫ o : Sp, o.1 i*o.1 j = if i = j then Ar/3 else 0 := by
  have z (k p) : ∫ o : Sp, ev (LL k p) o = 0 := by simpa only [evL] using ibp0 (evC p) k
  have y (i) : ∫ o : Sp, o.1 i*o.1 (i+1) = 0 := by
    rw [← z (i+2) (C (1/2)*X (i+1)^2)]; congr 1; ext o; /-> o : Sp  ⊢ (↑o).ofLp i * (↑o).ofLp (i + 1) = ev ((LL (i + 2)) (C (1 / 2) * X (i + 1) ^ 2)) ↑o -/ fin_cases i <;> simp [LL,ev]
  refine ⟨fun i => ?_, fun i j => ?_⟩
  --> i : Fin 3  ⊢ ∫ (o : Sp), (↑o).ofLp i = 0
  · rw [← z (i+2) (X (i+1))]; /-> ⊢ ∫ (o : Sp), (↑o).ofLp i = ∫ (o : Sp), ev ((LL (i + 2)) (X (i + 1))) ↑o -/ fin_cases i <;> simp [LL,ev]
  --> i j : Fin 3
  split_ifs with h
  --> h : i = j  ⊢ ∫ (o : Sp), (↑o).ofLp i * (↑o).ofLp j = Ar / 3
  · subst h
    --> ⊢ ∫ (o : Sp), (↑o).ofLp i * (↑o).ofLp i = Ar / 3
    have z (k p) : Has (fun o : Sp => ev (LL k p) o) 0 := ⟨sI (by fun_prop), z k p⟩
    refine (((((sH fun _ => 1).add (z (i+2) (X i*X (i+1)))).sub (z (i+1) (X i*X (i+2)))).mul (1/3)).cg (fun o => ?_) (by simp [Ar]; ring)).2
    --> o : Sp
    --> ⊢ 1 / 3 * (1 + ev ((LL (i + 2)) (X i * X (i + 1))) ↑o - ev ((LL (i + 1)) (X i * X (i + 2))) ↑o) = (↑o).ofLp i * (↑o).ofLp i
    have := s1 o
    --> this : (↑o).ofLp 0 ^ 2 + (↑o).ofLp 1 ^ 2 + (↑o).ofLp 2 ^ 2 = 1
    fin_cases i <;> simp [LL,ev] <;> linarith
  --> h : ¬i = j  ⊢ ∫ (o : Sp), (↑o).ofLp i * (↑o).ofLp j = 0
  · obtain rfl|rfl : j = i+1 ∨ i = j+1 := by omega
    --> ⊢ ∫ (o : Sp), (↑o).ofLp i * (↑o).ofLp (i + 1) = 0
    · exact y i
    --> ⊢ ∫ (o : Sp), (↑o).ofLp (j + 1) * (↑o).ofLp j = 0
    · simpa only [mul_comm] using y j
def YP : Fin 4 → Po := Fin.cons (C (1/√Ar)) fun i => C (√3/√Ar)*X i
def lo (a : Fin 4) : ℕ := if a = 0 then 0 else 1
def tl (f : Sp → ℝ) (h : Continuous f := by fun_prop) : Lp ℝ 2 (volume : Measure Sp) := ContinuousMap.toLp 2 volume ℝ ⟨f,h⟩
lemma tli (f g a b) : ⟪tl f a, tl g b⟫ = ∫ o, f o*g o := by simp [tl, ContinuousMap.inner_toLp, mul_comm]
def EA : Po →ₐ[ℝ] C(Sp,ℝ) := aeval fun i => ⟨fun o => o.1 i, by fun_prop⟩
@[simp] lemma EAa (p o) : EA p o = ev p o := by
  induction p using MvPolynomial.induction_on <;> simp_all [EA, ev]
def EL : Po →ₗ[ℝ] Lp ℝ 2 (volume : Measure Sp) := (ContinuousMap.toLp 2 volume ℝ).toLinearMap ∘ₗ EA.toLinearMap
lemma ELt (p) : EL p = tl (fun o => ev p o) := congrArg (ContinuousMap.toLp 2 volume ℝ) (ContinuousMap.ext (EAa p))
lemma ELe {p q} (h : ∀ o : Sp, ev p o = ev q o) : EL p = EL q := by simp only [ELt, h]
lemma Yo : Orthonormal ℝ fun a => EL (YP a) := by
  rw [orthonormal_iff_ite]; intro a b
  --> a b : Fin 4  ⊢ ⟪EL (YP a), EL (YP b)⟫ = if a = b then 1 else 0
  have := Ar0
  --> this : 0 < Ar
  simp only [ELt, tli]
  --> ⊢ ∫ (o : Sp), ev (YP a) ↑o * ev (YP b) ↑o = if a = b then 1 else 0
  cases a using Fin.cases <;> cases b using Fin.cases <;> simp only [YP, Fin.cons_zero, Fin.cons_succ, ev, map_mul, eval_C, eval_X]
  --> ⊢ ∫ (o : Sp), 1 / √Ar * (1 / √Ar) = if True then 1 else 0
  · simp; change Ar*_ = _; field_simp; /-> ⊢ Ar = √Ar ^ 2 -/ simp [this.le]
  --> i✝ : Fin 3  ⊢ ∫ (o : Sp), 1 / √Ar * (√3 / √Ar * (↑o).ofLp i✝) = if 0 = i✝.succ then 1 else 0
  · simp [integral_const_mul, smom.1, (Fin.succ_ne_zero _).symm]
  --> i✝ : Fin 3  ⊢ ∫ (o : Sp), √3 / √Ar * (↑o).ofLp i✝ * (1 / √Ar) = if i✝.succ = 0 then 1 else 0
  · simp [integral_const_mul, integral_mul_const, smom.1]
  --> i✝¹ i✝ : Fin 3
  --> ⊢ ∫ (o : Sp), √3 / √Ar * (↑o).ofLp i✝¹ * (√3 / √Ar * (↑o).ofLp i✝) = if i✝¹.succ = i✝.succ then 1 else 0
  · simp only [mul_mul_mul_comm (√3/√Ar) ((_ : Space) _), integral_const_mul, smom.2, Fin.succ_inj]
    --> ⊢ (√3 / √Ar * (√3 / √Ar) * if i✝¹ = i✝ then Ar / 3 else 0) = if i✝¹ = i✝ then 1 else 0
    split_ifs
    --> h✝ : i✝¹ = i✝  ⊢ √3 / √Ar * (√3 / √Ar) * (Ar / 3) = 1
    · field_simp; /-> ⊢ √3 ^ 2 * Ar = √Ar ^ 2 * 3 -/ simp [this.le, mul_comm]
    --> h✝ : ¬i✝¹ = i✝  ⊢ √3 / √Ar * (√3 / √Ar) * 0 = 0
    · simp
def Ga := LinearMap.range (EL.prod (EL ∘ₗ La))
lemma YG (a) : (EL (YP a), ((lo a:ℝ)*(lo a+1)) • EL (YP a)) ∈ Ga := by
  refine ⟨YP a, Prod.ext rfl ?_⟩
  --> ⊢ ((EL.prod (EL ∘ₗ La)) (YP a)).2 = (EL (YP a), (↑(lo a) * (↑(lo a) + 1)) • EL (YP a)).2
  rw [← map_smul]; refine ELe fun o => ?_
  --> o : Sp  ⊢ ev (La (YP a)) ↑o = ev ((↑(lo a) * (↑(lo a) + 1)) • YP a) ↑o
  cases a using Fin.cases with
  --> ⊢ ev (La (YP 0)) ↑o = ev ((↑(lo 0) * (↑(lo 0) + 1)) • YP 0) ↑o
  | zero => simp [YP, La, LL, lo, ev]
  --> i : Fin 3  ⊢ ev (La (YP i.succ)) ↑o = ev ((↑(lo i.succ) * (↑(lo i.succ) + 1)) • YP i.succ) ↑o
  | succ i => simp only [YP, Fin.cons_succ]; /-> ⊢ ev (La (C (√3 / √Ar) * X i)) ↑o = ev ((↑(lo i.succ) * (↑(lo i.succ) + 1)) • (C (√3 / √Ar) * X i)) ↑o -/ fin_cases i <;> simp [La, LL, lo, ev, Fin.sum_univ_three] <;> ring
lemma homT (n : ℕ) : ∀ p : Po, p.IsHomogeneous n → EL p ∈ TT Ga (fun a => EL (YP a)) (n*(n+1)+1) := by
  have y (a) : EL (YP a) ∈ TT Ga (fun a => EL (YP a)) (lo a*(lo a+1)+1) := Submodule.subset_span ⟨_, lt_add_one _, YG a, .inr ⟨a,rfl⟩⟩
  have z {p : Po} (h : p.IsHomogeneous 0) : ∃ c, p = C c := ⟨_, totalDegree_eq_zero_iff_eq_C.1 (Nat.le_zero.1 h.totalDegree_le)⟩
  have := Ar0
  --> this : 0 < Ar
  induction n using Nat.twoStepInduction with
  | zero =>
    --> ⊢ ∀ (p : Po), IsHomogeneous p 0 → EL p ∈ TT Ga (fun a => EL (YP a)) (↑0 * (↑0 + 1) + 1)
    intro p h; obtain ⟨c,rfl⟩ := z h
    --> c : ℝ;  h : (C c).IsHomogeneous 0  ⊢ EL (C c) ∈ TT Ga (fun a => EL (YP a)) (↑0 * (↑0 + 1) + 1)
    rw [ELe (q := (c*√Ar) • YP 0) (fun o => by simp [ev,YP]; field_simp), map_smul]
    --> ⊢ (c * √Ar) • EL (YP 0) ∈ TT Ga (fun a => EL (YP a)) (↑0 * (↑0 + 1) + 1)
    exact Submodule.smul_mem _ _ (y 0)
  | one =>
    --> ⊢ ∀ (p : Po), IsHomogeneous p 1 → EL p ∈ TT Ga (fun a => EL (YP a)) (↑1 * (↑1 + 1) + 1)
    intro p h
    --> p : Po;  h : IsHomogeneous p 1
    rw [← one_smul ℕ p, ← h.sum_X_mul_pderiv, map_sum]
    --> ⊢ ∑ x, EL (X x * (pderiv x) p) ∈ TT Ga (fun a => EL (YP a)) (↑1 * (↑1 + 1) + 1)
    refine sum_mem fun i _ => ?_
    --> i : Fin 3;  x✝ : i ∈ univ  ⊢ EL (X i * (pderiv i) p) ∈ TT Ga (fun a => EL (YP a)) (↑1 * (↑1 + 1) + 1)
    obtain ⟨c,e⟩ := z (h.pderiv (i := i))
    --> c : ℝ;  e : (pderiv i) p = C c
    rw [e, ELe (q := (c*√Ar/√3) • YP i.succ) (fun o => by simp [ev,YP]; field_simp), map_smul]
    --> ⊢ (c * √Ar / √3) • EL (YP i.succ) ∈ TT Ga (fun a => EL (YP a)) (↑1 * (↑1 + 1) + 1)
    exact Submodule.smul_mem _ _ (by simpa [lo] using y i.succ)
  | more n ih _ =>
    --> ih : ∀ (p : Po), IsHomogeneous p n → EL p ∈ TT Ga (fun a => EL (YP a)) (↑n * (↑n + 1) + 1)
    --> a✝ : ∀ (p : Po), IsHomogeneous p (n + 1) → EL p ∈ TT Ga (fun a => EL (YP a)) (↑(n + 1) * (↑(n + 1) + 1) + 1)
    --> ⊢ ∀ (p : Po), IsHomogeneous p (n + 2) → EL p ∈ TT Ga (fun a => EL (YP a)) (↑(n + 2) * (↑(n + 2) + 1) + 1)
    intro p h
    --> p : Po;  h : IsHomogeneous p (n + 2)
    have n0 := n.cast_nonneg (α := ℝ)
    --> n0 : 0 ≤ ↑n
    refine TTs Ga _ (by push_cast; nlinarith) (lt_add_one _) (TTm Ga _ (by push_cast; nlinarith) (ih (∑ k, pderiv k (pderiv k p)) (IsHomogeneous.sum _ _ _ fun k _ => h.pderiv.pderiv))) ⟨p, Prod.ext rfl ?_⟩
    --> ⊢ ((EL.prod (EL ∘ₗ La)) p).2 = (EL p, (↑(n + 2) * (↑(n + 2) + 1)) • EL p - EL (∑ k, (pderiv k) ((pderiv k) p))).2
    rw [← map_smul, ← map_sub]; refine ELe fun o => ?_
    --> o : Sp  ⊢ ev (La p) ↑o = ev ((↑(n + 2) * (↑(n + 2) + 1)) • p - ∑ k, (pderiv k) ((pderiv k) p)) ↑o
    rw [LaH h]; /-> ⊢ ↑(n + 2) * (↑(n + 2) + 1) * ev p ↑o - ev (∑ k, (pderiv k) ((pderiv k) p)) ↑o = … -/ simp [ev]
lemma ELd : DenseRange EL := by
  refine (ContinuousMap.toLp_denseRange ℝ (volume : Measure Sp) ℝ (p := 2) (by simp)).comp (f := EA) ?_ (ContinuousLinearMap.continuous _)
  --> ⊢ DenseRange ⇑EA
  intro f
  --> f : C(Sp, ℝ)  ⊢ f ∈ closure (Set.range ⇑EA)
  refine ContinuousMap.continuousMap_mem_subalgebra_closure_of_separatesPoints EA.range (fun x y n => ?_) f
  --> x y : Sp;  n : x ≠ y  ⊢ ∃ f ∈ (fun f => ⇑f) '' ↑EA.range, f x ≠ f y
  obtain ⟨i,h⟩ : ∃ i, x.1 i ≠ y.1 i := by contrapose! n; ext i; /-> n : ∀ (i : Fin 3), (↑x).ofLp i = (↑y).ofLp i;  i : Fin 3  ⊢ (↑x).ofLp i = (↑y).ofLp i -/ exact n i
  exact ⟨_, ⟨EA (X i), ⟨_,rfl⟩, rfl⟩, by simpa [ev] using h⟩
def co (f : Sp → ℝ) (a : Fin 4) : ℝ := ∫ o, f o*ev (YP a) o
def rem (f : Sp → ℝ) (o : Sp) : ℝ := f o-∑ a, co f a*ev (YP a) o
lemma Y1 (a) : ∫ o : Sp, ev (YP a) o^2 = 1 := by
  simpa only [ELt, tli, if_true, sq] using orthonormal_iff_ite.1 Yo a a
lemma remP {f : Sp → ℝ} (c : Continuous f) : ∫ o, rem f o^2 = (∫ o, f o^2)-∑ a, co f a^2 := by
  have e : tl f c-∑ a, ⟪tl f c, EL (YP a)⟫ • EL (YP a) = tl (rem f) (by unfold rem; fun_prop) := by
    simp only [ELt, tli]; simp only [tl, ← map_smul, ← map_sum, ← map_sub]; /-> ⊢ (ContinuousMap.toLp 2 volume ℝ) ({ toFun := f, continuous_toFun := c } - ∑ x, (∫ (o : Sp), f o * ev (YP x) ↑o) • { toFun := fun o => ev (YP x) ↑o, continuous_toFun := ⋯ }) = (ContinuousMap.toLp 2 volume ℝ) { toFun := rem f, continuous_toFun := ⋯ } -/ congr 1
  have := pyth Yo (tl f c)
  --> this : ⟪tl f c - ∑ a, ⟪tl f c, EL (YP a)⟫ • EL (YP a), tl f c - ∑ a, ⟪tl f c, EL (YP a)⟫ • EL (YP a)⟫ = ⟪tl f c, tl f c⟫ - ∑ a, ⟪tl f c, EL (YP a)⟫ ^ 2
  rw [e] at this
  --> this : ⟪tl (rem f) ⋯, tl (rem f) ⋯⟫ = ⟪tl f c, tl f c⟫ - ∑ a, ⟪tl f c, EL (YP a)⟫ ^ 2
  simpa only [ELt, tli, sq, co] using this
lemma poin {f : Space → ℝ} (c : ContDiff ℝ 1 f) : 6*((∫ o : Sp, f o^2)-∑ a, co (fun o => f o) a^2)+∑ a, (lo a:ℝ)*(lo a+1)*co (fun o => f o) a^2 ≤ ∫ o : Sp, ∑ k, fderiv ℝ f o (Ro k o)^2 := by
  have c0 := c.continuous
  --> c0 : Continuous f
  have c1 := c.continuous_fderiv one_ne_zero
  --> c1 : Continuous (fderiv ℝ f)
  have := gapA Ga ?_ Yo _ YG (fun a => by unfold lo; split_ifs <;> norm_num) ?_ (tl fun o => f o) (∫ o : Sp, ∑ k, fderiv ℝ f o (Ro k o)^2) ?_
  --> this : 6 * (⟪tl (fun o => f ↑o) ⋯, tl (fun o => f ↑o) ⋯⟫ - ∑ a, ⟪tl (fun o => f ↑o) ⋯, EL (YP a)⟫ ^ 2) + ∑ a, ↑(lo a) * (↑(lo a) + 1) * ⟪tl (fun o => f ↑o) ⋯, EL (YP a)⟫ ^ 2 ≤ ∫ (o : Sp), ∑ k, (fderiv ℝ f ↑o) ((Ro k) ↑o) ^ 2
  · simpa only [ELt, tli, sq, co] using this
  --> ⊢ ∀ p ∈ Ga, ∀ q ∈ Ga, ⟪p.1, q.2⟫ = ⟪p.2, q.1⟫
  · rintro _ ⟨p,rfl⟩ _ ⟨q,rfl⟩
    --> p q : Po
    --> ⊢ ⟪((EL.prod (EL ∘ₗ La)) p).1, ((EL.prod (EL ∘ₗ La)) q).2⟫ = ⟪((EL.prod (EL ∘ₗ La)) p).2, ((EL.prod (EL ∘ₗ La)) q).1⟫
    change ⟪EL p, EL (La q)⟫ = ⟪EL (La p), EL q⟫
    rw [real_inner_comm (EL q)]; simp only [ELt, tli]
    --> ⊢ ∫ (o : Sp), ev p ↑o * ev (La q) ↑o = ∫ (o : Sp), ev q ↑o * ev (La p) ↑o
    rw [← (ibp (evC p) q).2, ← (ibp (evC q) p).2]; /-> ⊢ ∫ (x : Sp), (fun o => ∑ k, (fderiv ℝ (ev p) ↑o) ((Ro k) ↑o) * ev ((LL k) q) ↑o) x = ∫ (x : Sp), (fun o => ∑ k, (fderiv ℝ (ev q) ↑o) ((Ro k) ↑o) * ev ((LL k) p) ↑o) x -/ simp only [evL, mul_comm]
  --> ⊢ Dense ↑(Submodule.span ℝ (Set.range fun a => EL (YP a)) ⊔ ⨆ l, Eig Ga ↑l)
  · refine Dense.mono ?_ ELd
    --> ⊢ Set.range ⇑EL ⊆ ↑(Submodule.span ℝ (Set.range fun a => EL (YP a)) ⊔ ⨆ l, Eig Ga ↑l)
    rintro _ ⟨p,rfl⟩
    --> p : Po  ⊢ EL p ∈ ↑(Submodule.span ℝ (Set.range fun a => EL (YP a)) ⊔ ⨆ l, Eig Ga ↑l)
    rw [← sum_homogeneousComponent p, map_sum]
    --> ⊢ ∑ x ∈ range (totalDegree p + 1), EL ((homogeneousComponent x) p) ∈ …
    refine Submodule.sum_mem _ fun n _ => Submodule.span_le.2 ?_ (homT n _ (homogeneousComponent_isHomogeneous n p))
    --> n : ℕ;  x✝ : n ∈ range (totalDegree p + 1)
    --> ⊢ {e | ∃ l < ↑n * (↑n + 1) + 1, (e, l • e) ∈ Ga ∧ (6 ≤ l ∨ e ∈ Set.range fun a => EL (YP a))} ⊆ …
    rintro e ⟨l,_,a,b|b⟩
    --> e : ↥(Lp ℝ 2 volume);  l : ℝ;  left✝ : l < ↑n * (↑n + 1) + 1;  a : (e, l • e) ∈ Ga;  b : 6 ≤ l
    --> ⊢ e ∈ ↑(Submodule.span ℝ (Set.range fun a => EL (YP a)) ⊔ ⨆ l, Eig Ga ↑l)
    · exact Submodule.mem_sup_right (Submodule.mem_iSup_of_mem ⟨l,b⟩ a)
    --> e : ↥(Lp ℝ 2 volume);  l : ℝ;  left✝ : l < ↑n * (↑n + 1) + 1;  a : (e, l • e) ∈ Ga
    --> b : e ∈ Set.range fun a => EL (YP a)
    --> ⊢ e ∈ ↑(Submodule.span ℝ (Set.range fun a => EL (YP a)) ⊔ ⨆ l, Eig Ga ↑l)
    · exact Submodule.mem_sup_left (Submodule.subset_span b)
  --> ⊢ ∀ p ∈ Ga, 2 * ⟪tl (fun o => f ↑o) ⋯, p.2⟫ - ⟪p.1, p.2⟫ ≤ ∫ (o : Sp), ∑ k, (fderiv ℝ f ↑o) ((Ro k) ↑o) ^ 2
  · rintro _ ⟨p,rfl⟩
    --> p : Po
    --> ⊢ 2 * ⟪tl (fun o => f ↑o) ⋯, ((EL.prod (EL ∘ₗ La)) p).2⟫ - ⟪((EL.prod (EL ∘ₗ La)) p).1, ((EL.prod (EL ∘ₗ La)) p).2⟫ ≤ …
    change 2*⟪_, EL (La p)⟫-⟪EL p, EL (La p)⟫ ≤ _
    --> ⊢ 2 * ⟪tl (fun o => f ↑o) ⋯, EL (La p)⟫ - ⟪EL p, EL (La p)⟫ ≤ ∫ (o : Sp), ∑ k, (fderiv ℝ f ↑o) ((Ro k) ↑o) ^ 2
    simp only [ELt, tli]
    --> ⊢ (2 * ∫ (o : Sp), f ↑o * ev (La p) ↑o) - ∫ (o : Sp), ev p ↑o * ev (La p) ↑o ≤ …
    refine (((ibp c p).mul 2).sub (ibp (evC p) p)).le (sH _) (.of_forall fun o => ?_)
    --> o : Sp
    --> ⊢ 2 * ∑ k, (fderiv ℝ f ↑o) ((Ro k) ↑o) * ev ((LL k) p) ↑o - ∑ k, (fderiv ℝ (ev p) ↑o) ((Ro k) ↑o) * ev ((LL k) p) ↑o ≤ …
    simp only [evL, mul_sum, ← sum_sub_distrib]
    --> ⊢ ∑ x, (2 * ((fderiv ℝ f ↑o) ((Ro x) ↑o) * ev ((LL x) p) ↑o) - ev ((LL x) p) ↑o * ev ((LL x) p) ↑o) ≤ …
    exact sum_le_sum fun k _ => by nlinarith [sq_nonneg (fderiv ℝ f o (Ro k o)-ev (LL k p) o)]
end
abbrev II : Set ℝ := Set.Ioc 0 4
lemma mC {p u : ℝ → ℝ} (h : IntegrableOn p II) (c : Continuous u) : IntegrableOn (fun r => p r*u r) II :=
  h.mul_continuousOn_of_subset c.continuousOn measurableSet_Ioc isCompact_Icc Set.Ioc_subset_Icc_self
def Rad (p c w : ℝ → ℝ) (l K : ℕ) (F : ℕ → ℝ → ℝ) : Prop := ∀ u v : ℝ → ℝ, (∀ r, HasDerivAt u (v r) r) → Continuous v →
  0 ≤ (∫ r in II, p r*v r^2+(l*(l+1)*c r-w r)*u r^2)+∑ k ∈ range K, (∫ r in II, F k r*u r)^2
lemma dev {u v : ℝ → ℝ} (d : ∀ r, HasDerivAt u (v r) r) (c : Continuous v) {a b x} (h : a < b) (hx : x ∈ Set.Icc a b) : (u x-u a)^2 ≤ (b-a)*∫ r in a..b, v r^2 := …  -- left out, as it's proved elsewhere
lemma mvt {u : ℝ → ℝ} (c : Continuous u) {a b} (h : a < b) : ∃ x ∈ Set.Icc a b, ∫ r in a..b, u r = (b-a)*u x := by
  have d x := (c.integral_hasStrictDerivAt a x).hasDerivAt
  --> d : ∀ (x : ℝ), HasDerivAt (fun u_1 => ∫ (x : ℝ) in a..u_1, u x) (u x) x
  obtain ⟨x,p,e⟩ := exists_hasDerivAt_eq_slope _ u h (fun x _ => (d x).continuousAt.continuousWithinAt) fun x _ => d x
  --> x : ℝ;  p : x ∈ Set.Ioo a b;  e : u x = ((∫ (x : ℝ) in a..b, u x) - ∫ (x : ℝ) in a..a, u x) / (b - a)
  have := sub_pos.2 h
  --> this : 0 < b - a
  exact ⟨x, ⟨p.1.le,p.2.le⟩, by rw [e]; simp; /-> ⊢ ∫ (r : ℝ) in a..b, u r = (b - a) * ((∫ (r : ℝ) in a..b, u r) / (b - a)) -/ field_simp⟩
def QF (K : ℕ) (P : ℕ → ℕ → ℝ) (z : ℕ → ℝ) := ∑ i ∈ range K, ∑ j ∈ range K, z i*P i j*z j
lemma elim {K} (h0 : 0 < K) {P R : ℕ → ℕ → ℝ} (sy : ∀ i j, P i j = P j i) (m v y : ℕ → ℝ) (c w : ℝ) (hy : ∀ i, y i = ∑ k ∈ range K, P i k*v k) (p : 0 < c+∑ i ∈ range K, v i*y i)
    (e : ∀ i < K, ∀ j < K, R i j = m i*m j*P i j+(if i = 0 ∧ j = 0 then c-w else 0)-(m i*y i-if i = 0 then c else 0)*(m j*y j-if j = 0 then c else 0)/(c+∑ i ∈ range K, v i*y i)) (z : ℕ → ℝ) (d : ℝ) :
    QF K R z ≤ QF K P (fun i => m i*z i+d*v i)+c*(d-z 0)^2-w*z 0^2 := by
  have b : QF K P (fun i => m i*z i+d*v i) = QF K P (fun i => m i*z i)+2*d*(∑ i ∈ range K, z i*(m i*y i))+d^2*∑ i ∈ range K, v i*y i := by
    have t : ∑ i ∈ range K, ∑ j ∈ range K, d*v i*P i j*m j*z j = ∑ i ∈ range K, ∑ j ∈ range K, d*v j*P j i*m i*z i := sum_comm
    apply add_right_cancel (b := ∑ i ∈ range K, ∑ j ∈ range K, d*v i*P i j*m j*z j)
    --> ⊢ … + ∑ i ∈ range K, ∑ j ∈ range K, d * v i * P i j * m j * z j = … + ∑ i ∈ range K, ∑ j ∈ range K, d * v i * P i j * m j * z j
    conv_lhs => rw [t]
    --> ⊢ … + ∑ i ∈ range K, ∑ j ∈ range K, d * v j * P j i * m i * z i = …
    simp only [QF, hy, mul_sum, ← sum_add_distrib]; sc i hi; sc j hj; rw [sy j i]; /-> i : ℕ;  hi : i ∈ range K;  j : ℕ;  hj : j ∈ range K  ⊢ (m i * z i + d * v i) * P i j * (m j * z j + d * v j) + d * v j * P i j * m i * z i = m i * z i * P i j * (m j * z j) + 2 * d * (z i * (m i * (P i j * v j))) + d ^ 2 * (v i * (P i j * v j)) + d * v i * P i j * m j * z j -/ ring
  generalize ∑ i ∈ range K, v i*y i = s at *
  --> s : ℝ;  p : 0 < c + s;  e : ∀ i < K, ∀ j < K, R i j = … - … / (c + s);  b : … = … + d ^ 2 * s
  have a : QF K R z = QF K P (fun i => m i*z i)+QF K (fun i j => if i = 0 ∧ j = 0 then c-w else 0) z-(∑ i ∈ range K, z i*(m i*y i-if i = 0 then c else 0))^2/(c+s) := by
    rw [sq, sum_mul_sum]; simp only [QF, sum_div, ← sum_add_distrib, ← sum_sub_distrib]; sc i hi; sc j hj
    --> i : ℕ;  hi : i ∈ range K;  j : ℕ;  hj : j ∈ range K
    --> ⊢ z i * R i j * z j = m i * z i * P i j * (m j * z j) + (z i * if i = 0 ∧ j = 0 then c - w else 0) * z j - … * (z j * (m j * y j - if j = 0 then c else 0)) / (c + s)
    rw [e i (mem_range.1 hi) j (mem_range.1 hj)]; /-> ⊢ z i * ((m i * m j * P i j + if i = 0 ∧ j = 0 then c - w else 0) - … * … / (c + s)) * z j = m i * z i * P i j * (m j * z j) + (z i * if i = 0 ∧ j = 0 then c - w else 0) * z j - z i * (m i * y i - if i = 0 then c else 0) * (z j * (m j * y j - if j = 0 then c else 0)) / (c + s) -/ ring
  have q : QF K (fun i j => if i = 0 ∧ j = 0 then c-w else 0) z = z 0*(c-w)*z 0 := by simp [QF, ite_and, h0]
  rw [a,b,q]; simp only [mul_sub, sum_sub_distrib, mul_ite, mul_zero, sum_ite_eq', mem_range, h0, if_true]
  --> ⊢ (QF K P fun i => m i * z i) + (z 0 * c - z 0 * w) * z 0 - (∑ x ∈ range K, z x * (m x * y x) - z 0 * c) ^ 2 / (c + s) ≤ (QF K P fun i => m i * z i) + 2 * d * ∑ i ∈ range K, z i * (m i * y i) + d ^ 2 * s + c * (d - z 0) ^ 2 - w * z 0 ^ 2
  generalize ∑ i ∈ range K, z i*(m i*y i) = t
  --> t : ℝ
  --> ⊢ … - (t - z 0 * c) ^ 2 / (c + s) ≤ (QF K P fun i => m i * z i) + 2 * d * t + d ^ 2 * s + c * (d - z 0) ^ 2 - w * z 0 ^ 2
  have : -2*d*(t-z 0*c)-d^2*(c+s) ≤ (t-z 0*c)^2/(c+s) := by rw [le_div_iff₀ p]; /-> ⊢ (-2 * d * (t - z 0 * c) - d ^ 2 * (c + s)) * (c + s) ≤ (t - z 0 * c) ^ 2 -/ nlinarith [sq_nonneg (t-z 0*c+d*(c+s))]
  linarith
namespace Numerics
lemma rm : StrictMono r := fun a b h => by unfold r; /-> ⊢ 4 * (↑a / 60000) ^ 2 < 4 * (↑b / 60000) ^ 2 -/ gcongr
lemma r0 : r 0 = 0 := by simp [r]
lemma rN : r 60000 = 4 := by norm_num [r]
lemma rn (i) : 0 ≤ r i := r0 ▸ rm.monotone (Nat.zero_le i)
def ix (x : ℝ) : ℕ := sInf {i | x ≤ r (i+1)}
lemma ixe {i x} (h : x ∈ Set.Ioc (r i) (r (i+1))) : ix x = i :=
  IsLeast.csInf_eq ⟨h.2, fun _ p => Nat.le_of_lt_succ (rm.lt_iff_lt.1 (h.1.trans_le p))⟩
lemma ixx {x} (h : x ∈ II) : ∃ i < 60000, x ∈ Set.Ioc (r i) (r (i+1)) := by
  suffices ∀ n, x ≤ r n → ∃ i < n, x ∈ Set.Ioc (r i) (r (i+1)) from this _ (rN ▸ h.2)
  --> ⊢ ∀ (n : ℕ), x ≤ r n → ∃ i < n, x ∈ Set.Ioc (r i) (r (i + 1))
  intro n; induction n with
  --> ⊢ x ≤ r 0 → ∃ i < 0, x ∈ Set.Ioc (r i) (r (i + 1))
  | zero => rw [r0]; intro p; /-> p : x ≤ 0 -/ linarith [h.1]
  | succ n ih =>
    --> n : ℕ;  ih : x ≤ r n → ∃ i < n, x ∈ Set.Ioc (r i) (r (i + 1))
    --> ⊢ x ≤ r (n + 1) → ∃ i < n + 1, x ∈ Set.Ioc (r i) (r (i + 1))
    intro p; rcases le_or_gt x (r n) with k|k
    --> p : x ≤ r (n + 1);  k : x ≤ r n
    · obtain ⟨i,a,b⟩ := ih k; /-> i : ℕ;  a : i < n;  b : x ∈ Set.Ioc (r i) (r (i + 1)) -/ exact ⟨i,by omega,b⟩
    --> p : x ≤ r (n + 1);  k : r n < x
    · exact ⟨n,by omega,k,p⟩
lemma cells (f : ℕ → ℝ → ℝ) (c : ∀ i, Continuous (f i)) : IntegrableOn (fun x => f (ix x) x) II ∧ ∫ x in II, f (ix x) x = ∑ i ∈ range 60000, ∫ x in r i..r (i+1), f i x := by
  have l (i : ℕ) : r i ≤ r (i+1) := rm.monotone i.le_succ
  have I (i) (_ : i < 60000) : IntervalIntegrable (fun x => f (ix x) x) volume (r i) (r (i+1)) :=
    (intervalIntegrable_iff_integrableOn_Ioc_of_le (l i)).2 ((c i).integrableOn_Ioc.congr_fun (fun x h => by simp only [ixe h]) measurableSet_Ioc)
  have a := (IntervalIntegrable.trans_iterate I).1
  --> a : IntegrableOn (fun x => f (ix x) x) (Set.Ioc (r 0) (r 60000)) volume
  have b := intervalIntegral.sum_integral_adjacent_intervals I
  --> b : ∑ k ∈ range 60000, ∫ (x : ℝ) in r k..r (k + 1), f (ix x) x = ∫ (x : ℝ) in r 0..r 60000, f (ix x) x
  rw [r0,rN] at a b
  --> a : IntegrableOn (fun x => f (ix x) x) (Set.Ioc 0 4) volume
  --> b : ∑ k ∈ range 60000, ∫ (x : ℝ) in r k..r (k + 1), f (ix x) x = ∫ (x : ℝ) in 0..4, f (ix x) x
  refine ⟨a, ?_⟩
  --> ⊢ ∫ (x : ℝ) in II, f (ix x) x = ∑ i ∈ range 60000, ∫ (x : ℝ) in r i..r (i + 1), f i x
  rw [← intervalIntegral.integral_of_le (by norm_num), ← b]; sc i hi
  --> i : ℕ;  hi : i ∈ range 60000
  --> ⊢ ∫ (x : ℝ) in r i..r (i + 1), f (ix x) x = ∫ (x : ℝ) in r i..r (i + 1), f i x
  simp only [intervalIntegral.integral_of_le (l i)]
  --> ⊢ ∫ (x : ℝ) in Set.Ioc (r i) (r (i + 1)), f (ix x) x ∂volume = ∫ (x : ℝ) in Set.Ioc (r i) (r (i + 1)), f i x ∂volume
  exact setIntegral_congr_fun measurableSet_Ioc fun x h => by simp only [ixe h]
lemma Psy (a l n) : ∀ i j, P a l n i j = P a l n j i := by
  induction n with
  --> ⊢ ∀ (i j : ℕ), P a l 0 i j = P a l 0 j i
  | zero => intro i j; by_cases h : i = j
            --> i j : ℕ;  h : i = j
            · rw [h]
            --> i j : ℕ;  h : ¬i = j
            · rw [P.eq_1 a l 0 i j, P.eq_1 a l 0 j i]; simp [dl, h, Ne.symm h]
  | succ n ih =>
    --> ih : ∀ (i j : ℕ), P a l n i j = P a l n j i  ⊢ ∀ (i j : ℕ), P a l (n + 1) i j = P a l (n + 1) j i
    intro i j; rw [P.eq_1 a l (n+1) i j, P.eq_1 a l (n+1) j i]
    --> i j : ℕ  ⊢ (long)
    simp only [Nat.add_sub_cancel, Nat.succ_ne_zero, if_false, ih i j, and_comm]
    congr 1; ring
def pf (a i : ℕ) (x : ℝ) := if i = 0 then ch a 0*x^2 else ch a i*r i^2
def wf (a i : ℕ) (x : ℝ) := if i = 0 then (Z a+1)*x else w a i
@[fun_prop] lemma pfc (a i) : Continuous (pf a i) := by unfold pf; /-> ⊢ Continuous fun x => if i = 0 then ch a 0 * x ^ 2 else ch a i * r i ^ 2 -/ split_ifs <;> fun_prop
@[fun_prop] lemma wfc (a i) : Continuous (wf a i) := by unfold wf; /-> ⊢ Continuous fun x => if i = 0 then (Z a + 1) * x else w a i -/ split_ifs <;> fun_prop
lemma rad (H : Facts) {a l} (ha : a < 36) (hl : l < 3) : Rad (fun x => pf a (ix x) x) (fun x => ch a (ix x)) (fun x => wf a (ix x) x) l (K a l) (fun k x => F a l k (ix x)) := by
  intro u v d cv
  --> u v : ℝ → ℝ;  d : ∀ (r : ℝ), HasDerivAt u (v r) r;  cv : Continuous v
  --> ⊢ 0 ≤ (∫ (r : ℝ) in II, (fun x => pf a (ix x) x) r * v r ^ 2 + (↑l * (↑l + 1) * (fun x => ch a (ix x)) r - (fun x => wf a (ix x) x) r) * u r ^ 2) + ∑ k ∈ range (K a l), (∫ (r : ℝ) in II, (fun k x => F a l k (ix x)) k r * u r) ^ 2
  have cu : Continuous u := continuous_iff_continuousAt.2 fun x => (d x).continuousAt
  obtain ⟨-,-,hz,hc⟩ := H.2.2.2.2.1 a ha
  --> hz : 0 < Z a;  hc : (Z a + 1) * r 1 ≤ ch a 0
  obtain ⟨k0,p0,hw,hp⟩ := H.2.2.2.2.2.1 a ha l hl
  --> k0 : 0 < K a l;  p0 : (Z a + 1) * r 1 ^ 2 ≤ P a l 119998 0 0
  --> hw : ∀ i < 59999, wh a l (i + 1) < 3e-4 * pp a (i + 1)
  --> hp : ∀ n < 119998, 0 < cc a n + ∑ b ∈ range (K a l), vv a l n b * ∑ k ∈ range (K a l), P a l n b k * vv a l n k
  have st (n) (h : n < 119998) := elim (R := P a l (n+1)) k0 (Psy a l n) (mk n) (vv a l n) _ (cc a n) (ww a l n) (fun _ => rfl) (hp n h) (fun i hi j hj => by
    --> n : ℕ;  h : n < 119998;  i : ℕ;  hi : i < K a l;  j : ℕ;  hj : j < K a l
    --> ⊢ P a l (n + 1) i j = (mk n i * mk n j * P a l n i j + if i = 0 ∧ j = 0 then cc a n - ww a l n else 0) - (mk n i * ∑ k ∈ range (K a l), P a l n i k * vv a l n k - if i = 0 then cc a n else 0) * (mk n j * ∑ k ∈ range (K a l), P a l n j k * vv a l n k - if j = 0 then cc a n else 0) / (cc a n + ∑ i ∈ range (K a l), vv a l n i * ∑ k ∈ range (K a l), P a l n i k * vv a l n k)
    rw [P.eq_1 a l (n+1)]; simp only [hi, hj, and_self, if_true, Nat.add_sub_cancel, Nat.succ_ne_zero, if_false])
  --> st : ∀ n < 119998, ∀ (z : ℕ → ℝ) (d : ℝ), QF (K a l) (P a l (n + 1)) z ≤ (QF (K a l) (P a l n) fun i => mk n i * z i + d * vv a l n i) + cc a n * (d - z 0) ^ 2 - ww a l n * z 0 ^ 2
  let E i := ∫ x in r i..r (i+1), pf a i x*v x^2+(l*(l+1)*ch a i-wf a i x)*u x^2
  let z (n k : ℕ) := if k = 0 then u (r n) else ∑ i ∈ range n, ∫ x in r i..r (i+1), F a l k i*u x
  have one (n i) (e : n+i = 59999) (i0 : i ≠ 0) : QF (K a l) (P a l (2*n+1+1)) (z i) ≤ QF (K a l) (P a l (2*n)) (z (i+1))+E i := by
    have lt : r i < r (i+1) := rm i.lt_succ_self
    have h0 : 0 < hh i := sub_pos.2 lt
    obtain ⟨x,hx,ex⟩ := mvt cu lt
    --> x : ℝ;  hx : x ∈ Set.Icc (r i) (r (i + 1))
    --> ex : ∫ (r : ℝ) in r i..r (i + 1), u r = (r (i + 1) - r i) * u x
    obtain ⟨y,hy,ey⟩ := mvt (u := fun x => u x^2) (cu.pow 2) lt
    --> y : ℝ;  hy : y ∈ Set.Icc (r i) (r (i + 1))
    --> ey : ∫ (r : ℝ) in r i..r (i + 1), u r ^ 2 = (r (i + 1) - r i) * u y ^ 2
    have d0 := dev d cv lt ⟨lt.le,le_rfl⟩; have d1 := dev d cv lt hx; have d2 := dev d cv lt hy
    --> d0 : (u (r (i + 1)) - u (r i)) ^ 2 ≤ (r (i + 1) - r i) * ∫ (r : ℝ) in r i..r (i + 1), v r ^ 2
    --> d1 : (u x - u (r i)) ^ 2 ≤ (r (i + 1) - r i) * ∫ (r : ℝ) in r i..r (i + 1), v r ^ 2
    --> d2 : (u y - u (r i)) ^ 2 ≤ (r (i + 1) - r i) * ∫ (r : ℝ) in r i..r (i + 1), v r ^ 2
    have A := st (2*n+1) (by omega) (z i) (u x)
    --> A : QF (K a l) (P a l (2 * n + 1 + 1)) (z i) ≤ (QF (K a l) (P a l (2 * n + 1)) fun i_1 => mk (2 * n + 1) i_1 * z i i_1 + u x * vv a l (2 * n + 1) i_1) + cc a (2 * n + 1) * (u x - z i 0) ^ 2 - ww a l (2 * n + 1) * z i 0 ^ 2
    have B := st (2*n) (by omega) (fun k => mk (2*n+1) k*z i k+u x*vv a l (2*n+1) k) (u (r (i+1)))
    have e1 : 59999-(2*n+1)/2 = i := by omega
    have e2 : 59999-2*n/2 = i := by omega
    have m1 : ¬ (2*n+1)%2 = 0 := by omega
    have m2 : 2*n%2 = 0 := by omega
    have Z1 : QF (K a l) (P a l (2*n)) (fun k => mk (2*n) k*(mk (2*n+1) k*z i k+u x*vv a l (2*n+1) k)+u (r (i+1))*vv a l (2*n) k) = QF (K a l) (P a l (2*n)) (z (i+1)) := by
      have (k) (h : k ∈ range (K a l)) : mk (2*n) k*(mk (2*n+1) k*z i k+u x*vv a l (2*n+1) k)+u (r (i+1))*vv a l (2*n) k = z (i+1) k := by
        simp only [mk,vv,m1,m2,e1]
        --> ⊢ (↑(if True ∧ k = 0 then 0 else 1) * (↑(if False ∧ k = 0 then 0 else 1) * z i k + u x * if False then dl k 0 else hF a l i k) + u (r (i + 1)) * if True then dl k 0 else hF a l (59999 - 2 * n / 2) k) = z (i + 1) k
        by_cases p : k = 0 <;> simp [p,z,dl,hF,mem_range.1 h,sum_range_succ,ex,hh]
        --> p : ¬k = 0  ⊢ u x * ((r (i + 1) - r i) * F a l k i) = F a l k i * ((r (i + 1) - r i) * u x)
        ring
      sc j hj; sc k hk; /-> j : ℕ;  hj : j ∈ range (K a l);  k : ℕ;  hk : k ∈ range (K a l)  ⊢ (fun k => …) j * P a l (2 * n) j k * (fun k => mk (2 * n) k * (mk (2 * n + 1) k * z i k + u x * vv a l (2 * n + 1) k) + u (r (i + 1)) * vv a l (2 * n) k) k = z (i + 1) j * P a l (2 * n) j k * z (i + 1) k -/ simp only [this j hj, this k hk]
    have Z2 : mk (2*n+1) 0*z i 0+u x*vv a l (2*n+1) 0 = u (r i) := by simp [mk,vv,z,hF,F]
    rw [Z1,Z2] at B
    --> B : (QF (K a l) (P a l (2 * n + 1)) fun k => mk (2 * n + 1) k * z i k + u x * vv a l (2 * n + 1) k) ≤ QF (K a l) (P a l (2 * n)) (z (i + 1)) + cc a (2 * n) * (u (r (i + 1)) - u (r i)) ^ 2 - ww a l (2 * n) * u (r i) ^ 2
    rw [show z i 0 = u (r i) from if_pos rfl] at A
    --> A : … ≤ … + cc a (2 * n + 1) * (u x - u (r i)) ^ 2 - ww a l (2 * n + 1) * u (r i) ^ 2
    simp only [ww,cc,m1,m2,e1,e2,if_true,if_false] at A B
    --> A : … ≤ … + 3e-4 * pp a i * (u x - u (r i)) ^ 2 - wh a l i * (3e-4 * pp a i) / (3e-4 * pp a i - wh a l i) * u (r i) ^ 2
    --> B : … ≤ … + 0.9994 * pp a i * (u (r (i + 1)) - u (r i)) ^ 2 - 0 * u (r i) ^ 2
    have W := hw (i-1) (by omega); rw [show i-1+1 = i by omega] at W
    --> W : wh a l i < 3e-4 * pp a i
    have pn : 0 ≤ pp a i := by unfold pp ch; /-> ⊢ 0 ≤ ↑(tb a (J i)) / 2000000000 * r i ^ 2 / hh i -/ positivity
    have Ee : E i = pp a i*((r (i+1)-r i)*∫ x in r i..r (i+1), v x^2)-wh a l i*u y^2 := by
      simp only [E,pf,wf,i0,if_false]
      --> ⊢ ∫ (x : ℝ) in r i..r (i + 1), ch a i * r i ^ 2 * v x ^ 2 + (↑l * (↑l + 1) * ch a i - w a i) * u x ^ 2 = …
      rw [intervalIntegral.integral_add (Continuous.intervalIntegrable (by fun_prop) _ _) (Continuous.intervalIntegrable (by fun_prop) _ _)]
      --> ⊢ (∫ (x : ℝ) in r i..r (i + 1), ch a i * r i ^ 2 * v x ^ 2) + ∫ (x : ℝ) in r i..r (i + 1), … = …
      simp only [intervalIntegral.integral_const_mul,ey,pp,wh,show r (i+1)-r i = hh i from rfl]; field_simp; /-> ⊢ (ch a i * r i ^ 2 * …) + (ch a i * ↑l * (↑l + 1) - w a i) * hh i * u y ^ 2 = (ch a i * r i ^ 2 * ∫ (x : ℝ) in r i..r (i + 1), v x ^ 2) - hh i * u y ^ 2 * (w a i - ch a i * ↑l * (↑l + 1)) -/ ring
    have T : wh a l i*u y^2-0.0003*pp a i*(u y-u (r i))^2 ≤ wh a l i*(0.0003*pp a i)/(0.0003*pp a i-wh a l i)*u (r i)^2 := by
      rw [div_mul_eq_mul_div, le_div_iff₀ (sub_pos.2 W)]; /-> ⊢ (wh a l i * u y ^ 2 - 3e-4 * pp a i * (u y - u (r i)) ^ 2) * (3e-4 * pp a i - wh a l i) ≤ wh a l i * (3e-4 * pp a i) * u (r i) ^ 2 -/ linarith [sq_nonneg (0.0003*pp a i*(u y-u (r i))-wh a l i*u y)]
    linarith [mul_le_mul_of_nonneg_left d0 pn, mul_le_mul_of_nonneg_left d1 pn, mul_le_mul_of_nonneg_left d2 pn]
  have all (i) : ∀ n, n+i = 59999 → 0 ≤ ∑ j ∈ range (i+1), E j+QF (K a l) (P a l (2*n)) (z (i+1)) := by
    induction i with
    | succ i ih =>
      --> ih : ∀ (n : ℕ), n + i = 59999 → 0 ≤ ∑ j ∈ range (i + 1), E j + QF (K a l) (P a l (2 * n)) (z (i + 1))
      --> ⊢ ∀ (n : ℕ), n + (i + 1) = 59999 → 0 ≤ ∑ j ∈ range (i + 1 + 1), E j + QF (K a l) (P a l (2 * n)) (z (i + 1 + 1))
      intro n e
      --> n : ℕ;  e : n + (i + 1) = 59999
      have A := ih (n+1) (by omega); have B := one n (i+1) e (by omega)
      --> A : 0 ≤ ∑ j ∈ range (i + 1), E j + QF (K a l) (P a l (2 * (n + 1))) (z (i + 1))
      --> B : QF (K a l) (P a l (2 * n + 1 + 1)) (z (i + 1)) ≤ QF (K a l) (P a l (2 * n)) (z (i + 1 + 1)) + E (i + 1)
      rw [show 2*(n+1) = 2*n+1+1 by omega] at A
      --> A : 0 ≤ ∑ j ∈ range (i + 1), E j + QF (K a l) (P a l (2 * n + 1 + 1)) (z (i + 1))
      rw [sum_range_succ]; /-> ⊢ 0 ≤ ∑ x ∈ range (i + 1), E x + E (i + 1) + QF (K a l) (P a l (2 * n)) (z (i + 1 + 1)) -/ linarith
    | zero =>
      --> ⊢ ∀ (n : ℕ), n + 0 = 59999 → 0 ≤ ∑ j ∈ range (0 + 1), E j + QF (K a l) (P a l (2 * n)) (z (0 + 1))
      intro n e
      --> n : ℕ;  e : n + 0 = 59999
      rw [show 119998 = 2*n by omega] at p0
      --> p0 : (Z a + 1) * r 1 ^ 2 ≤ P a l (2 * n) 0 0
      have Z1 : z 1 = fun k => if k = 0 then u (r 1) else 0 := by simp [z,F]
      have f := intervalIntegral.integral_eq_sub_of_hasDerivAt (a := r 0) (b := r 1) (f := fun x => -(Z a+1)*(x*u x)^2) (f' := fun x => -(Z a+1)*(2*(x*u x)*(u x+x*v x))) (fun x _ => ((((hasDerivAt_id' x).fun_mul (d x)).fun_pow 2).const_mul _).congr_deriv (by simp)) (Continuous.intervalIntegrable (by fun_prop) _ _)
      --> f : ∫ (y : ℝ) in r 0..r 1, -(Z a + 1) * (2 * (y * u y) * (u y + y * v y)) = -(Z a + 1) * (r 1 * u (r 1)) ^ 2 - -(Z a + 1) * (r 0 * u (r 0)) ^ 2
      have : _ ≤ E 0 := f.ge.trans (intervalIntegral.integral_mono_on (rm zero_lt_one).le (Continuous.intervalIntegrable (by fun_prop) _ _) (Continuous.intervalIntegrable (by fun_prop) _ _) fun x h => by
        --> x : ℝ;  h : x ∈ Set.Icc (r 0) (r 1)
        --> ⊢ -(Z a + 1) * (2 * (x * u x) * (u x + x * v x)) ≤ pf a 0 x * v x ^ 2 + (↑l * (↑l + 1) * ch a 0 - wf a 0 x) * u x ^ 2
        have x0 : 0 ≤ x := r0 ▸ h.1
        have : 0 ≤ ch a 0-(Z a+1)*x := by nlinarith [h.2]
        have : 0 ≤ ch a 0 := by unfold ch; /-> ⊢ 0 ≤ ↑(tb a (J 0)) / 2000000000 -/ positivity
        have : 0 ≤ (ch a 0-(Z a+1)*x)*(x*v x)^2+(Z a+1)*x*(u x+x*v x)^2+l*(l+1)*ch a 0*u x^2 := by positivity
        simp only [pf,wf,if_true]; /-> ⊢ … ≤ ch a 0 * x ^ 2 * v x ^ 2 + (↑l * (↑l + 1) * ch a 0 - (Z a + 1) * x) * u x ^ 2 -/ linarith)
      --> this : -(Z a + 1) * (r 1 * u (r 1)) ^ 2 - -(Z a + 1) * (r 0 * u (r 0)) ^ 2 ≤ E 0
      rw [r0] at this
      --> this : -(Z a + 1) * (r 1 * u (r 1)) ^ 2 - -(Z a + 1) * (0 * u 0) ^ 2 ≤ E 0
      simp [QF,Z1,k0]; /-> ⊢ 0 ≤ E 0 + u (r 1) * P a l (2 * n) 0 0 * u (r 1) -/ linarith [mul_le_mul_of_nonneg_left p0 (sq_nonneg (u (r 1)))]
  refine (all 59999 0 rfl).trans_eq (congrArg₂ _ (cells (fun i x => pf a i x*v x^2+(l*(l+1)*ch a i-wf a i x)*u x^2) (fun i => by fun_prop)).2.symm ?_)
  --> ⊢ QF (K a l) (P a l (2 * 0)) (z (59999 + 1)) = …
  sc k hk
  --> k : ℕ;  hk : k ∈ range (K a l)
  --> ⊢ ∑ j ∈ range (K a l), z (59999 + 1) k * P a l (2 * 0) k j * z (59999 + 1) j = …
  rw [(cells (fun i x => F a l k i*u x) (fun i => by fun_prop)).2, show 59999+1 = 60000 from rfl, sum_eq_single_of_mem k hk]
  --> ⊢ z 60000 k * P a l (2 * 0) k k * z 60000 k = (∑ i ∈ range 60000, ∫ (x : ℝ) in r i..r (i + 1), F a l k i * u x) ^ 2
  · generalize 60000 = N
    --> N : ℕ
    --> ⊢ z N k * P a l (2 * 0) k k * z N k = (∑ i ∈ range N, ∫ (x : ℝ) in r i..r (i + 1), F a l k i * u x) ^ 2
    rw [P]; by_cases p : k = 0
    --> p : k = 0  ⊢ (long)
    · simp [p,dl,F]
    --> p : ¬k = 0  ⊢ (long)
    · simp [mem_range.1 hk,dl,p,z,pow_two]
  --> ⊢ ∀ b ∈ range (K a l), b ≠ k → z 60000 k * P a l (2 * 0) k b * z 60000 b = 0
  · intro j _ n; rw [P]; /-> j : ℕ;  a✝ : j ∈ range (K a l);  n : j ≠ k  ⊢ (long) -/ simp [dl,n.symm]
end Numerics

lemma polarI (g : Space → ℝ) : (Integrable g volume ↔ Integrable (fun p : ℝ × Sp => p.1^2*g (p.1 • p.2.1)) ((volume.restrict (Set.Ioi 0)).prod volume)) ∧
    ∫ x, g x = ∫ p : ℝ × Sp, p.1^2*g (p.1 • p.2.1) ∂(volume.restrict (Set.Ioi 0)).prod volume := by
  have m := (volume : Measure Space).measurePreserving_homeomorphUnitSphereProd
  --> m : MeasurePreserving (⇑(homeomorphUnitSphereProd Space)) (Measure.comap Subtype.val volume) (volume.toSphere.prod (Measure.volumeIoiPow (Module.finrank ℝ Space - 1)))
  have e := (homeomorphUnitSphereProd Space).measurableEmbedding
  --> e : MeasurableEmbedding ⇑(homeomorphUnitSphereProd Space)
  have s : MeasurableSet ({0}ᶜ : Set Space) := (measurableSet_singleton _).compl
  have m0 := measurePreserving_subtype_coe (μa := volume) s
  --> m0 : MeasurePreserving Subtype.val (Measure.comap Subtype.val volume) (volume.restrict {0}ᶜ)
  rw [restrict_compl_singleton] at m0
  --> m0 : MeasurePreserving Subtype.val (Measure.comap Subtype.val volume) volume
  have e0 := MeasurableEmbedding.subtype_coe s
  --> e0 : MeasurableEmbedding Subtype.val
  let G (p : Sp × Set.Ioi (0:ℝ)) := g (p.2.1 • p.1.1)
  have q (x : ({0}ᶜ : Set Space)) : g x = G (homeomorphUnitSphereProd Space x) := by
    have : ‖x.1‖ ≠ 0 := norm_ne_zero_iff.2 x.2
    simp [G, smul_smul, this]
  have : SigmaFinite (Measure.comap (Subtype.val : Set.Ioi (0:ℝ) → ℝ) volume) := (measurePreserving_subtype_coe (μa := volume) measurableSet_Ioi).sigmaFinite
  have m1 := Measure.measurePreserving_swap.comp ((MeasurePreserving.id (volume : Measure Sp)).prod (measurePreserving_subtype_coe (μa := volume) (measurableSet_Ioi (a := (0:ℝ)))))
  --> m1 : MeasurePreserving (Prod.swap ∘ Prod.map id Subtype.val) (volume.prod (Measure.comap Subtype.val volume)) ((volume.restrict (Set.Ioi 0)).prod volume)
  have e1 := MeasurableEquiv.prodComm.measurableEmbedding.comp ((MeasurableEmbedding.id (α := Sp)).prodMap (MeasurableEmbedding.subtype_coe (measurableSet_Ioi (a := (0:ℝ)))))
  --> e1 : MeasurableEmbedding (⇑MeasurableEquiv.prodComm ∘ Prod.map id Subtype.val)
  constructor
  --> ⊢ Integrable g volume ↔ …
  · rw [← m0.integrable_comp_emb e0, show g ∘ Subtype.val = G ∘ homeomorphUnitSphereProd Space from funext q, m.integrable_comp_emb e, ← m1.integrable_comp_emb e1, Measure.volumeIoiPow, prod_withDensity_right (by fun_prop), integrable_withDensity_iff_integrable_smul' (by fun_prop) (by simp)]
    --> ⊢ Integrable (fun x => (ENNReal.ofReal (↑x.2 ^ (Module.finrank ℝ Space - 1))).toReal • G x) (volume.toSphere.prod (Measure.comap Subtype.val volume)) ↔ Integrable ((fun p => p.1 ^ 2 * g (p.1 • ↑p.2)) ∘ Prod.swap ∘ Prod.map id Subtype.val) (volume.prod (Measure.comap Subtype.val volume))
    simp [ENNReal.toReal_ofReal (sq_nonneg _)]; /-> ⊢ Integrable (fun x => ↑x.2 ^ 2 * G x) … ↔ … -/ rfl
  --> ⊢ ∫ (x : Space), g x = ∫ (p : ℝ × Sp), p.1 ^ 2 * g (p.1 • ↑p.2) ∂(volume.restrict (Set.Ioi 0)).prod volume
  · rw [← m0.integral_comp e0]; simp only [q]
    --> ⊢ ∫ (x : { x // x ∈ {0}ᶜ }), G ((homeomorphUnitSphereProd Space) x) ∂Measure.comap Subtype.val volume = …
    rw [m.integral_comp e, ← m1.integral_comp e1, Measure.volumeIoiPow, prod_withDensity_right (by fun_prop), integral_withDensity_eq_integral_toReal_smul (by fun_prop) (by simp)]
    --> ⊢ ∫ (x : ↑(Metric.sphere 0 1) × ↑(Set.Ioi 0)), (ENNReal.ofReal (↑x.2 ^ (Module.finrank ℝ Space - 1))).toReal • G x ∂volume.toSphere.prod (Measure.comap Subtype.val volume) = ∫ (x : Sp × { x // x ∈ Set.Ioi 0 }), ((Prod.swap ∘ Prod.map id Subtype.val) x).1 ^ 2 * g (((Prod.swap ∘ Prod.map id Subtype.val) x).1 • ↑((Prod.swap ∘ Prod.map id Subtype.val) x).2) ∂volume.prod (Measure.comap Subtype.val volume)
    simp [ENNReal.toReal_ofReal (sq_nonneg _)]; /-> ⊢ ∫ (x : ↑(Metric.sphere 0 1) × ↑(Set.Ioi 0)), ↑x.2 ^ 2 * G x ∂… = ∫ (x : Sp × { x // x ∈ Set.Ioi 0 }), ↑x.2 ^ 2 * g (↑x.2 • ↑x.1) ∂… -/ rfl
lemma nro {r : ℝ} (h : 0 < r) (o : Sp) : ‖r • o.1‖ = r := by simp [norm_smul, h.le]
def rf (F : ℝ → ℝ) (x : Space) := II.indicator F ‖x‖/‖x‖^2
lemma pI {F : ℝ → ℝ} (h : IntegrableOn F II) {G : ℝ × Sp → ℝ} (c : Continuous G) : Integrable (fun p => F p.1*G p) ((volume.restrict II).prod volume) := by
  obtain ⟨C,b⟩ := ((isCompact_Icc (a := (0:ℝ)) (b := 4)).prod isCompact_univ).exists_bound_of_continuousOn c.continuousOn
  --> C : ℝ;  b : ∀ x ∈ Set.Icc 0 4 ×ˢ Set.univ, ‖G x‖ ≤ C
  refine (Integrable.comp_fst h volume).mul_bdd (c := C) c.aestronglyMeasurable ?_
  --> ⊢ ∀ᵐ (x : ℝ × Sp) ∂(volume.restrict II).prod volume, ‖G x‖ ≤ C
  filter_upwards [Measure.quasiMeasurePreserving_fst.ae (ae_restrict_mem measurableSet_Ioc)] with p h using b p ⟨⟨h.1.le,h.2⟩,trivial⟩
lemma polH {F : ℝ → ℝ} (h : IntegrableOn F II) (G : ℝ × Sp → ℝ) (c : Continuous G) {g : Space → ℝ} (e : ∀ r > 0, ∀ o : Sp, r^2*g (r • o.1) = II.indicator F r*G (r,o)) : Has g (∫ r in II, F r*∫ o, G (r,o)) := by
  have s : MeasurableSet (II ×ˢ (Set.univ : Set Sp)) := measurableSet_Ioc.prod .univ
  have a : (fun p : ℝ × Sp => p.1^2*g (p.1 • p.2.1)) =ᵐ[(volume.restrict (Set.Ioi 0)).prod volume] (II ×ˢ Set.univ).indicator fun p => F p.1*G p := by
    filter_upwards [Measure.quasiMeasurePreserving_fst.ae (ae_restrict_mem measurableSet_Ioi)] with p h
    --> p : ℝ × Sp;  h : p.1 ∈ Set.Ioi 0
    --> ⊢ p.1 ^ 2 * g (p.1 • ↑p.2) = (II ×ˢ Set.univ).indicator (fun p => F p.1 * G p) p
    rw [e _ h]; /-> ⊢ II.indicator F p.1 * G (p.1, p.2) = (II ×ˢ Set.univ).indicator (fun p => F p.1 * G p) p -/ simp [Set.indicator]
  have b : ((volume.restrict (Set.Ioi (0:ℝ))).prod (volume : Measure Sp)).restrict (II ×ˢ Set.univ) = (volume.restrict II).prod volume := by
    rw [← Measure.prod_restrict, Measure.restrict_univ, Measure.restrict_restrict_of_subset Set.Ioc_subset_Ioi_self]
  constructor
  --> ⊢ Integrable g volume
  · rw [(polarI g).1, integrable_congr a, integrable_indicator_iff s, IntegrableOn, b]; /-> ⊢ Integrable (fun p => F p.1 * G p) ((volume.restrict II).prod volume) -/ exact pI h c
  --> ⊢ ∫ (x : Space), g x = ∫ (r : ℝ) in II, F r * ∫ (o : Sp), G (r, o)
  · rw [(polarI g).2, integral_congr_ae a, integral_indicator s, b, integral_prod _ (pI h c)]; /-> ⊢ ∫ (x : ℝ) in II, ∫ (y : Sp), F (x, y).1 * G (x, y) = ∫ (r : ℝ) in II, F r * ∫ (o : Sp), G (r, o) -/ simp only [integral_const_mul]
lemma rfI {F} (h : IntegrableOn F II) : Integrable (rf F) := (polH h (fun _ => 1) continuous_const fun r p o => by rw [rf, nro p]; field_simp).1
def orb (F : ℝ → ℝ) (a : Fin 4) (x : Space) := rf F x*ev (YP a) (‖x‖⁻¹ • x)
lemma orbH {F} (h : IntegrableOn F II) (a) {f : Space → ℝ} (c : Continuous f) : Has (fun x => orb F a x*f x) (∫ r in II, F r*co (fun o => f (r • o.1)) a) :=
  polH h (fun p => f (p.1 • p.2.1)*ev (YP a) p.2) (by fun_prop) fun r p o => by rw [orb, rf, nro p, inv_smul_smul₀ p.ne']; /-> ⊢ r ^ 2 * (II.indicator F r / r ^ 2 * ev (YP a) ↑o * f (r • ↑o)) = II.indicator F r * (f ((r, o).1 • ↑(r, o).2) * ev (YP a) ↑(r, o).2) -/ field_simp
lemma orbN {F : ℝ → ℝ} (h : IntegrableOn (fun r => (F r/r)^2) II) (a) : Has (fun x => orb F a x^2) (∫ r in II, (F r/r)^2) := by
  refine (polH h (fun p => ev (YP a) p.2^2) (by fun_prop) fun r p o => ?_).cg (fun _ => rfl) (by simp only [Y1, mul_one])
  --> r : ℝ;  p : r > 0;  o : Sp
  --> ⊢ r ^ 2 * orb F a (r • ↑o) ^ 2 = II.indicator (fun r => (F r / r) ^ 2) r * ev (YP a) ↑(r, o).2 ^ 2
  rw [orb, rf, nro p, inv_smul_smul₀ p.ne']; unfold Set.indicator; split_ifs
  --> h✝ : r ∈ II
  --> ⊢ r ^ 2 * (F r / r ^ 2 * ev (YP a) ↑o) ^ 2 = (fun r => (F r / r) ^ 2) r * ev (YP a) ↑(r, o).2 ^ 2
  · field_simp
  --> h✝ : r ∉ II  ⊢ r ^ 2 * (0 / r ^ 2 * ev (YP a) ↑o) ^ 2 = 0 * ev (YP a) ↑(r, o).2 ^ 2
  · simp
def gr (f : Space → ℝ) (x : Space) := ∑ k, fderiv ℝ f x (ee k)^2
lemma lagr (L : Space →L[ℝ] ℝ) (o : Sp) : ∑ k, L (Ro k o)^2 = ∑ k, L (ee k)^2-L o^2 := by
  have : o.1 = o.1 0 • ee 0+o.1 1 • ee 1+o.1 2 • ee 2 := by ext i; /-> i : Fin 3  ⊢ (↑o).ofLp i = ((↑o).ofLp 0 • ee 0 + (↑o).ofLp 1 • ee 1 + (↑o).ofLp 2 • ee 2).ofLp i -/ fin_cases i <;> simp
  rw [congrArg L this]; simp [Ro, Fin.sum_univ_three]
  --> ⊢ ((↑o).ofLp 1 * L (ee 2) - (↑o).ofLp 2 * L (ee 1)) ^ 2 + ((↑o).ofLp 2 * L (ee 0) - (↑o).ofLp 0 * L (ee 2)) ^ 2 + ((↑o).ofLp 0 * L (ee 1) - (↑o).ofLp 1 * L (ee 0)) ^ 2 = L (ee 0) ^ 2 + L (ee 1) ^ 2 + L (ee 2) ^ 2 - ((↑o).ofLp 0 * L (ee 0) + (↑o).ofLp 1 * L (ee 1) + (↑o).ofLp 2 * L (ee 2)) ^ 2
  linear_combination (L (ee 0)^2+L (ee 1)^2+L (ee 2)^2)*s1 o
lemma atom {p c w : ℝ → ℝ} {K : ℕ → ℕ} {F : ℕ → ℕ → ℝ → ℝ} (ip : IntegrableOn p II) (ic : IntegrableOn c II) (iw : IntegrableOn w II) (iF : ∀ l k, IntegrableOn (F l k) II)
    (R : ∀ l < 3, Rad p c w l (K l) (F l)) (F2 : ∀ k ∈ range (K 2), ∀ r, F 2 k r = 0) (c0 : ∀ r, 0 ≤ c r) (pc : ∀ r ∈ II, p r ≤ c r*r^2) {f g : Space → ℝ} (cf : ContDiff ℝ 1 f) (ig : Integrable g)
    (hg : ∀ x, II.indicator c ‖x‖*gr f x-rf w x*f x^2 ≤ g x) : 0 ≤ (∫ x, g x)+∑ a, ∑ k ∈ range (K (lo a)), (∫ x, orb (F (lo a) k) a x*f x)^2 := by
  have f0 := cf.continuous
  --> f0 : Continuous f
  have f1 := cf.continuous_fderiv one_ne_zero
  --> f1 : Continuous (fderiv ℝ f)
  have fd x := (cf.differentiable one_ne_zero x).hasFDerivAt
  --> fd : ∀ (x : Space), HasFDerivAt f (fderiv ℝ f x) x
  simp only [(orbH (iF _ _) _ f0).2]
  --> ⊢ 0 ≤ (∫ (x : Space), g x) + ∑ x, ∑ x_1 ∈ range (K (lo x)), (∫ (r : ℝ) in II, F (lo x) x_1 r * co (fun o => f (r • ↑o)) x) ^ 2
  let U (r : ℝ) (o : Sp) := f (r • o.1)
  let V (r : ℝ) (o : Sp) := fderiv ℝ f (r • o.1) o
  have d (r o) : HasDerivAt (U · o) (V r o) r := (fd _).comp_hasDerivAt r (by simpa using (hasDerivAt_id' r).smul_const o.1)
  have da (a r) : HasDerivAt (fun r => co (U r) a) (co (V r) a) r := sD (F := fun r o => U r o*ev (YP a) o) (G := fun r o => V r o*ev (YP a) o) (fun r => by fun_prop) (by simp only [V]; fun_prop) (fun r o => (d r o).mul_const _) r
  have cv (a) : Continuous fun r => co (V r) a := sC (by simp only [V]; /-> a : Fin 4  ⊢ Continuous fun p => (fderiv ℝ f (p.1 • ↑p.2)) ↑p.2 * ev (YP a) ↑p.2 -/ fun_prop)
  have cu (a) : Continuous fun r => co (U r) a := sC (by simp only [U]; /-> a : Fin 4  ⊢ Continuous fun p => f (p.1 • ↑p.2) * ev (YP a) ↑p.2 -/ fun_prop)
  have ru : Continuous fun z : ℝ × Sp => rem (U z.1) z.2 := Continuous.sub (by simp only [U]; fun_prop) (continuous_finset_sum _ fun a _ => (cu a).fst'.mul (by fun_prop))
  have rv : Continuous fun z : ℝ × Sp => rem (V z.1) z.2 := Continuous.sub (by simp only [V]; fun_prop) (continuous_finset_sum _ fun a _ => (cv a).fst'.mul (by fun_prop))
  have il (l : ℕ) : IntegrableOn (fun r => l*(l+1)*c r-w r) II := (Integrable.const_mul ic _).sub iw
  let A (a r) := p r*co (V r) a^2+(lo a*(lo a+1)*c r-w r)*co (U r) a^2
  let B (z : ℝ × Sp) := p z.1*rem (V z.1) z.2^2+((2:ℕ)*((2:ℕ)+1)*c z.1-w z.1)*rem (U z.1) z.2^2
  have iA (a) (_ : a ∈ univ) : Integrable (A a) (volume.restrict II) := (mC ip ((cv a).pow 2)).add (mC (il _) ((cu a).pow 2))
  have iB : Integrable B ((volume.restrict II).prod volume) := (pI ip (rv.pow 2)).add (pI (il 2) (ru.pow 2))
  have a := sum_nonneg fun a (_ : a ∈ univ) => R (lo a) (by unfold lo; split_ifs <;> omega) _ _ (da a) (cv a)
  --> a : 0 ≤ ∑ i, ((∫ (r : ℝ) in II, p r * co (V r) i ^ 2 + (↑(lo i) * (↑(lo i) + 1) * c r - w r) * co (U r) i ^ 2) + ∑ k ∈ range (K (lo i)), (∫ (r : ℝ) in II, F (lo i) k r * co (U r) i) ^ 2)
  have b : 0 ≤ ∫ r in II, ∫ o, B (r,o) := by
    rw [← integral_prod _ iB, integral_prod_symm _ iB]
    --> ⊢ 0 ≤ ∫ (y : Sp), ∫ (x : ℝ) in II, B (x, y)
    refine integral_nonneg fun o => ?_
    --> o : Sp  ⊢ 0 o ≤ ∫ (x : ℝ) in II, B (x, o)
    have := R 2 (by omega) (fun r => rem (U r) o) (fun r => rem (V r) o) (fun r => (d r o).sub (HasDerivAt.fun_sum fun a _ => (da a r).mul_const _)) (rv.comp (Continuous.prodMk_left o))
    --> this : 0 ≤ (∫ (r : ℝ) in II, p r * rem (V r) o ^ 2 + (↑2 * (↑2 + 1) * c r - w r) * rem (U r) o ^ 2) + ∑ k ∈ range (K 2), (∫ (r : ℝ) in II, F 2 k r * rem (U r) o) ^ 2
    rw [sum_eq_zero fun k hk => by simp [F2 k hk], add_zero] at this; /-> this : 0 ≤ ∫ (r : ℝ) in II, p r * rem (V r) o ^ 2 + (↑2 * (↑2 + 1) * c r - w r) * rem (U r) o ^ 2 -/ exact this
  rw [sum_add_distrib] at a
  --> a : 0 ≤ (∑ x, ∫ (r : ℝ) in II, p r * co (V r) x ^ 2 + (↑(lo x) * (↑(lo x) + 1) * c r - w r) * co (U r) x ^ 2) + ∑ x, ∑ k ∈ range (K (lo x)), (∫ (r : ℝ) in II, F (lo x) k r * co (U r) x) ^ 2
  refine a.trans (add_le_add ?_ le_rfl)
  --> ⊢ ∑ x, ∫ (r : ℝ) in II, p r * co (V r) x ^ 2 + (↑(lo x) * (↑(lo x) + 1) * c r - w r) * co (U r) x ^ 2 ≤ ∫ (x : Space), g x
  have I := (polarI g).1.1 ig
  --> I : Integrable (fun p => p.1 ^ 2 * g (p.1 • ↑p.2)) ((volume.restrict (Set.Ioi 0)).prod volume)
  have J : IntegrableOn _ (Set.Ioi (0:ℝ)) := I.integral_prod_left
  --> J : IntegrableOn (fun x => ∫ (y : Sp), (x, y).1 ^ 2 * g ((x, y).1 • ↑(x, y).2)) (Set.Ioi 0) volume
  have J' := J.mono_set (Set.Ioc_subset_Ioi_self : II ⊆ _)
  --> J' : IntegrableOn (fun x => ∫ (y : Sp), (x, y).1 ^ 2 * g ((x, y).1 • ↑(x, y).2)) (Set.Ioc 0 4) volume
  rw [(polarI g).2, integral_prod _ I, ← integral_inter_add_diff (t := II) measurableSet_Ioc J, Set.inter_eq_right.2 Set.Ioc_subset_Ioi_self]
  --> ⊢ … ≤ ∫ (x : ℝ) in Set.Ioc 0 4, ∫ (y : Sp), (x, y).1 ^ 2 * g ((x, y).1 • ↑(x, y).2) ∂volume + ∫ (x : ℝ) in Set.Ioi 0 \ II, ∫ (y : Sp), (x, y).1 ^ 2 * g ((x, y).1 • ↑(x, y).2) ∂volume
  refine le_add_of_le_of_nonneg ((le_add_of_nonneg_right b).trans ?_) (setIntegral_nonneg (measurableSet_Ioi.diff measurableSet_Ioc) fun r h => integral_nonneg fun o => mul_nonneg (sq_nonneg _) (le_trans ?_ (hg _)))
  swap
  --> r : ℝ;  h : r ∈ Set.Ioi 0 \ II;  o : Sp
  --> ⊢ 0 ≤ II.indicator c ‖(r, o).1 • ↑(r, o).2‖ * gr f ((r, o).1 • ↑(r, o).2) - rf w ((r, o).1 • ↑(r, o).2) * f ((r, o).1 • ↑(r, o).2) ^ 2
  · simp [rf, nro h.1, Set.indicator_of_notMem h.2]
  --> ⊢ (∑ x, …) + ∫ (r : ℝ) in II, ∫ (o : Sp), B (r, o) ≤ …
  change (∑ a, ∫ r in II, A a r)+_ ≤ _
  --> ⊢ (∑ a, ∫ (r : ℝ) in II, A a r) + … ≤ …
  rw [← integral_finset_sum _ iA, ← integral_add (integrable_finset_sum _ iA) iB.integral_prod_left]
  --> ⊢ ∫ (a : ℝ) in II, ∑ i, A i a + ∫ (y : Sp), B (a, y) ≤ …
  refine integral_mono_ae ((integrable_finset_sum _ iA).add iB.integral_prod_left) J' ?_
  --> ⊢ (fun a => ∑ i, A i a + ∫ (y : Sp), B (a, y)) ≤ᵐ[volume.restrict II] fun x => …
  filter_upwards [ae_restrict_mem measurableSet_Ioc, ae_restrict_of_ae_restrict_of_subset Set.Ioc_subset_Ioi_self I.prod_right_ae] with r h ir
  --> r : ℝ;  h : r ∈ II;  ir : Integrable (fun y => r ^ 2 * g (r • ↑y)) volume
  --> ⊢ ∑ i, A i r + ∫ (y : Sp), B (r, y) ≤ ∫ (y : Sp), r ^ 2 * g (r • ↑y)
  have cU : Continuous (U r) := by fun_prop
  have cV : Continuous (V r) := by fun_prop
  have e : ∫ o, B (r,o) = _ := (((sH (fun o => rem (V r) o^2) (by unfold rem; fun_prop)).mul (p r)).add ((sH (fun o => rem (U r) o^2) (by unfold rem; fun_prop)).mul ((2:ℕ)*((2:ℕ)+1)*c r-w r))).2
  --> e : ∫ (o : Sp), B (r, o) = (p r * ∫ (x : Sp), rem (V r) x ^ 2) + (↑2 * (↑2 + 1) * c r - w r) * ∫ (x : Sp), rem (U r) x ^ 2
  have P := poin (f := fun x => f (r • x)) (by fun_prop)
  --> P : 6 * ((∫ (o : Sp), f (r • ↑o) ^ 2) - ∑ a, co (fun o => f (r • ↑o)) a ^ 2) + ∑ a, ↑(lo a) * (↑(lo a) + 1) * co (fun o => f (r • ↑o)) a ^ 2 ≤ ∫ (o : Sp), ∑ k, (fderiv ℝ (fun x => f (r • x)) ↑o) ((Ro k) ↑o) ^ 2
  have D (x y : Space) : fderiv ℝ (fun x => f (r • x)) x y = r*fderiv ℝ f (r • x) y := by
    erw [((fd _).comp x ((hasFDerivAt_id x).const_smul r)).fderiv]; /-> ⊢ (fderiv ℝ f ((r • id) x) ∘SL (r • ContinuousLinearMap.id ℝ Space)) y = r * (fderiv ℝ f (r • x)) y -/ simp
  simp only [D] at P
  --> P : … ≤ ∫ (o : Sp), ∑ x, (r * (fderiv ℝ f (r • ↑o)) ((Ro x) ↑o)) ^ 2
  have Q := ((((sH fun o => V r o^2).mul (p r)).add ((sH fun o => ∑ k, (r*fderiv ℝ f (r • o.1) (Ro k o))^2).mul (c r))).sub ((sH fun o => U r o^2).mul (w r))).le (.of ir) (.of_forall fun o => by
    --> o : Sp
    --> ⊢ p r * V r o ^ 2 + c r * ∑ k, (r * (fderiv ℝ f (r • ↑o)) ((Ro k) ↑o)) ^ 2 - w r * U r o ^ 2 ≤ r ^ 2 * g (r • ↑o)
    have t := mul_le_mul_of_nonneg_left (hg (r • o.1)) (sq_nonneg r)
    --> t : r ^ 2 * (II.indicator c ‖r • ↑o‖ * gr f (r • ↑o) - rf w (r • ↑o) * f (r • ↑o) ^ 2) ≤ r ^ 2 * g (r • ↑o)
    rw [rf, nro h.1, Set.indicator_of_mem h, Set.indicator_of_mem h, mul_sub, ← mul_assoc _ (_/_), mul_div_cancel₀ _ (pow_pos h.1 2).ne', gr] at t
    --> t : r ^ 2 * (c r * ∑ k, (fderiv ℝ f (r • ↑o)) (ee k) ^ 2) - w r * f (r • ↑o) ^ 2 ≤ r ^ 2 * g (r • ↑o)
    simp only [mul_pow, ← mul_sum, lagr, U, V]
    --> ⊢ p r * (fderiv ℝ f (r • ↑o)) ↑o ^ 2 + c r * (r ^ 2 * (∑ k, (fderiv ℝ f (r • ↑o)) (ee k) ^ 2 - (fderiv ℝ f (r • ↑o)) ↑o ^ 2)) - w r * f (r • ↑o) ^ 2 ≤ r ^ 2 * g (r • ↑o)
    linarith [mul_le_mul_of_nonneg_left (pc r h) (sq_nonneg (fderiv ℝ f (r • o.1) o))])
  --> Q : ((p r * ∫ (x : Sp), V r x ^ 2) + c r * ∫ (x : Sp), ∑ k, (r * (fderiv ℝ f (r • ↑x)) ((Ro k) ↑x)) ^ 2) - w r * ∫ (x : Sp), U r x ^ 2 ≤ ∫ (x : Sp), r ^ 2 * g (r • ↑x)
  have S : ∑ a, A a r = p r*∑ a, co (V r) a^2+c r*∑ a, (lo a:ℝ)*(lo a+1)*co (U r) a^2-w r*∑ a, co (U r) a^2 := by
    simp only [A, Fin.sum_univ_four]; ring
  rw [e, S, remP cU, remP cV]
  --> ⊢ p r * ∑ a, co (V r) a ^ 2 + c r * ∑ a, ↑(lo a) * (↑(lo a) + 1) * co (U r) a ^ 2 - w r * ∑ a, co (U r) a ^ 2 + (p r * ((∫ (o : Sp), V r o ^ 2) - ∑ a, co (V r) a ^ 2) + (↑2 * (↑2 + 1) * c r - w r) * ((∫ (o : Sp), U r o ^ 2) - ∑ a, co (U r) a ^ 2)) ≤ ∫ (y : Sp), r ^ 2 * g (r • ↑y)
  have := mul_le_mul_of_nonneg_left P (c0 r)
  --> this : c r * (6 * ((∫ (o : Sp), f (r • ↑o) ^ 2) - ∑ a, co (fun o => f (r • ↑o)) a ^ 2) + ∑ a, ↑(lo a) * (↑(lo a) + 1) * co (fun o => f (r • ↑o)) a ^ 2) ≤ c r * ∫ (o : Sp), ∑ x, (r * (fderiv ℝ f (r • ↑o)) ((Ro x) ↑o)) ^ 2
  simp only [U] at Q ⊢; push_cast; /-> Q : … - w r * ∫ (x : Sp), f (r • ↑x) ^ 2 ≤ ∫ (x : Sp), r ^ 2 * g (r • ↑x)  ⊢ p r * ∑ a, co (V r) a ^ 2 + c r * ∑ x, ↑(lo x) * (↑(lo x) + 1) * co (fun o => f (r • ↑o)) x ^ 2 - w r * ∑ x, co (fun o => f (r • ↑o)) x ^ 2 + (… + (2 * (2 + 1) * c r - w r) * ((∫ (o : Sp), f (r • ↑o) ^ 2) - ∑ x, co (fun o => f (r • ↑o)) x ^ 2)) ≤ ∫ (y : Sp), r ^ 2 * g (r • ↑y) -/ linarith
abbrev Cf (n : ℕ) := Fin n → Space
def ins {n} (i : Fin (n+1)) (y : Space) (z : Cf n) : Cf (n+1) := i.insertNth y z
@[simp] lemma ins1 {n} (i : Fin (n+1)) (y z) : ins i y z i = y := by simp [ins]
@[simp] lemma ins2 {n} (i : Fin (n+1)) (y z k) : ins i y z (i.succAbove k) = z k := by simp [ins]
@[simp] lemma ins3 {n} (i : Fin (n+1)) (y z t) : Function.update (ins i y z) i t = ins i t z := by simp [ins]
def IE {n} (i : Fin (n+1)) : Cf n × Space ≃ᵐ Cf (n+1) := MeasurableEquiv.prodComm.trans (MeasurableEquiv.piFinSuccAbove (fun _ => Space) i).symm
@[simp] lemma IEa {n} (i : Fin (n+1)) (p) : IE i p = ins i p.2 p.1 := rfl
lemma IEm {n} (i : Fin (n+1)) : MeasurePreserving (IE i) := (volume_preserving_piFinSuccAbove (fun _ => Space) i).symm.comp Measure.measurePreserving_swap
lemma hasE {α β} [MeasureSpace α] [MeasureSpace β] {e : α ≃ᵐ β} (m : MeasurePreserving e) {f v} : Has (fun x => f (e x)) v ↔ Has f v :=
  and_congr (m.integrable_comp_emb e.measurableEmbedding) (by rw [m.integral_comp'])
lemma Has.fub {α β} [MeasureSpace α] [MeasureSpace β] [SFinite (volume : Measure α)] [SFinite (volume : Measure β)] {f : α × β → ℝ} {v} (h : Has f v) : Has (fun x => ∫ y, f (x,y)) v :=
  ⟨h.1.integral_prod_left, (integral_prod _ h.1).symm.trans h.2⟩
def JE {n} (i : Fin (n+1)) : Cf n × Space × Space ≃ᵐ Cf (n+1) × Space := MeasurableEquiv.prodAssoc.symm.trans ((IE i).prodCongr (.refl _))
@[simp] lemma JEa {n} (i : Fin (n+1)) (p) : JE i p = (ins i p.2.1 p.1, p.2.2) := rfl
lemma JEm {n} (i : Fin (n+1)) : MeasurePreserving (JE i) := ((IEm i).prod (.id volume)).comp volume_preserving_prodAssoc.symm
lemma swp {n} (i : Fin (n+1)) : ∃ e : Cf (n+1) × Space ≃ᵐ Cf (n+1) × Space, MeasurePreserving e ∧ ∀ p, e p = (Function.update p.1 i p.2, p.1 i) := by
  refine ⟨(JE i).symm.trans (((MeasurableEquiv.refl _).prodCongr .prodComm).trans (JE i)), ((JEm i).comp ((MeasurePreserving.id volume).prod Measure.measurePreserving_swap)).comp (JEm i).symm, fun p => ?_⟩
  --> p : Cf (n + 1) × Space
  --> ⊢ ((JE i).symm.trans (((MeasurableEquiv.refl (Cf n)).prodCongr MeasurableEquiv.prodComm).trans (JE i))) p = (Function.update p.1 i p.2, p.1 i)
  obtain ⟨q,rfl⟩ := (JE i).surjective p
  --> q : Cf n × Space × Space
  --> ⊢ … ((JE i) q) = (Function.update ((JE i) q).1 i ((JE i) q).2, ((JE i) q).1 i)
  rw [MeasurableEquiv.trans_apply, MeasurableEquiv.symm_apply_apply]; simp only [JEa, ins1, ins3]; /-> ⊢ (((MeasurableEquiv.refl (Cf n)).prodCongr MeasurableEquiv.prodComm).trans (JE i)) q = (ins i q.2.2 q.1, q.2.1) -/ rfl
lemma occ {n up} {ψ : Cf (n+1) → ℝ} (m : MemLp ψ 2) (N : ∫ x, ψ x^2 = 1) (P : Pauli up ψ) {f : Space → ℝ} (mf : MemLp f 2) :
    ∃ o : Fin (n+1) → ℝ, (∀ i, Has (fun z => (∫ y, f y*ψ (ins i y z))^2) (o i)) ∧ ∑ i, o i ≤ 2*∫ y, f y^2 := by
  let A (p : Cf (n+1) × Space) := ψ p.1*f p.2
  let G (i) (p : Cf (n+1) × Space) := A (Function.update p.1 i p.2, p.1 i)
  have mA : MemLp A 2 := (memLp_two_iff_integrable_sq (m.1.comp_fst.mul mf.1.comp_snd)).2 (by simpa only [Pi.mul_apply, mul_pow] using m.integrable_sq.mul_prod mf.integrable_sq)
  have mG (i) : MemLp (G i) 2 := by
    obtain ⟨e,a,b⟩ := swp i
    --> e : Cf (n + 1) × Space ≃ᵐ Cf (n + 1) × Space;  a : MeasurePreserving (⇑e) volume volume
    --> b : ∀ (p : Cf (n + 1) × Space), e p = (Function.update p.1 i p.2, p.1 i)
    simpa only [Function.comp_def, b] using mA.comp_measurePreserving a
  let o i := ∫ p, A p*G i p
  have AG (i) : Has (fun p => A p*G i p) (o i) := .of (mA.integrable_mul (mG i))
  have AA : Has (fun p => A p^2) (∫ y, f y^2) := ⟨mA.integrable_sq, by
    --> ⊢ ∫ (x : Cf (n + 1) × Space), (fun p => A p ^ 2) x = ∫ (y : Space), f y ^ 2
    simp only [A, mul_pow]; /-> ⊢ ∫ (x : Cf (n + 1) × Space), ψ x.1 ^ 2 * f x.2 ^ 2 = ∫ (y : Space), f y ^ 2 -/ exact (integral_prod_mul (fun x => ψ x^2) (fun y => f y^2)).trans (by rw [N, one_mul])⟩
  generalize ∫ y, f y^2 = t at *
  --> t : ℝ;  AA : Has (fun p => A p ^ 2) t
  --> ⊢ ∃ o, (∀ (i : Fin (n + 1)), Has (fun z => (∫ (y : Space), f y * ψ (ins i y z)) ^ 2) (o i)) ∧ ∑ i, o i ≤ 2 * t
  have GG (i j : Fin (n+1)) (u : i.1 < up ↔ j.1 < up) : Has (fun p => G i p*G j p) ((if j = i then t+o i else 0)-o j) := by
    obtain ⟨e,a,b⟩ := swp i
    --> e : Cf (n + 1) × Space ≃ᵐ Cf (n + 1) × Space;  a : MeasurePreserving (⇑e) volume volume
    --> b : ∀ (p : Cf (n + 1) × Space), e p = (Function.update p.1 i p.2, p.1 i)
    rw [← hasE a]; split_ifs with h
    --> h : j = i  ⊢ Has (fun x => G i (e x) * G j (e x)) (t + o i - o j)
    · exact AA.cg (fun p => by simp [b,G,h,sq]) (by simp [h])
    --> h : ¬j = i  ⊢ Has (fun x => G i (e x) * G j (e x)) (0 - o j)
    · refine ((AG j).mul (-1)).cg (fun p => ?_) (by ring)
      --> p : Cf (n + 1) × Space  ⊢ -1 * (A p * G j p) = G i (e p) * G j (e p)
      have : Function.update (Function.update p.1 i p.2) j (p.1 i) = Function.update p.1 j p.2 ∘ Equiv.swap i j := by
        funext k; simp only [Function.comp, Function.update_apply, Equiv.swap_apply_def]; /-> k : Fin (n + 1)  ⊢ (if k = j then p.1 i else if k = i then p.2 else p.1 k) = if (if k = i then j else if k = j then i else k) = j then p.2 else p.1 (if k = i then j else if k = j then i else k) -/ grind
      simp [b,G,A,h,this,P i j (Ne.symm h) u]
  have B (s : Finset (Fin (n+1))) (h : ∀ i ∈ s, ∀ j ∈ s, (i.1 < up ↔ j.1 < up)) : ∑ i ∈ s, o i ≤ t := by
    have k := ((AA.sub ((Has.sum s fun i _ => AG i).mul 2)).add (Has.sum s fun i a => Has.sum s fun j b => GG i j (h i a j b))).2
    --> k : ∫ (x : Cf (n + 1) × Space), (fun x => A x ^ 2 - 2 * ∑ i ∈ s, A x * G i x + ∑ i ∈ s, ∑ i_1 ∈ s, G i x * G i_1 x) x = t - 2 * ∑ i ∈ s, o i + ∑ i ∈ s, ∑ i_1 ∈ s, ((if i_1 = i then t + o i else 0) - o i_1)
    have := le_of_le_of_eq (integral_nonneg fun p => by rw [← sum_mul_sum, ← mul_sum]; simp only [Pi.zero_apply]; linarith [sq_nonneg (A p-∑ i ∈ s, G i p)]) k
    --> this : 0 ≤ t - 2 * ∑ i ∈ s, o i + ∑ i ∈ s, ∑ i_1 ∈ s, ((if i_1 = i then t + o i else 0) - o i_1)
    simp [sum_add_distrib] at this
    --> this : 0 ≤ t - 2 * ∑ i ∈ s, o i + (↑(#s) * t + ∑ i ∈ s, o i - ↑(#s) * ∑ i ∈ s, o i)
    nlinarith [s.card.cast_nonneg (α := ℝ)]
  refine ⟨o, fun i => ((hasE (JEm i)).2 (AG i)).fub.cg (fun z => ?_) rfl, ?_⟩
  --> i : Fin (n + 1);  z : Cf n
  --> ⊢ ∫ (y : Space × Space), A ((JE i) (z, y)) * G i ((JE i) (z, y)) = (∫ (y : Space), f y * ψ (ins i y z)) ^ 2
  · rw [sq, ← integral_prod_mul]; refine integral_congr_ae (.of_forall fun p => ?_); simp [A,G]; /-> p : Space × Space  ⊢ ψ (ins i p.1 z) * f p.2 * (ψ (ins i p.2 z) * f p.1) = f p.1 * ψ (ins i p.1 z) * (f p.2 * ψ (ins i p.2 z)) -/ ring
  --> ⊢ ∑ i, o i ≤ 2 * t
  · rw [← sum_filter_add_sum_filter_not univ (fun i : Fin (n+1) => i.1 < up), two_mul]
    --> ⊢ ∑ x with ↑x < up, o x + ∑ x with ¬↑x < up, o x ≤ t + t
    exact add_le_add (B _ (by simp only [mem_filter]; intros; omega)) (B _ (by simp only [mem_filter]; intros; /-> i✝ : Fin (n + 1);  a✝¹ : i✝ ∈ univ ∧ ¬↑i✝ < up;  j✝ : Fin (n + 1);  a✝ : j✝ ∈ univ ∧ ¬↑j✝ < up  ⊢ ↑i✝ < up ↔ ↑j✝ < up -/ omega))
lemma pairH {n} {i j : Fin (n+2)} (h : j ≠ i) {f : Fin (n+2) → Space → ℝ} {a : Fin (n+2) → ℝ} (p : ∀ k, Has (f k) (a k)) {v} (q : Has (fun x : Space × Space => f i x.1*(f j x.2*(1/‖x.2-x.1‖))) v) :
    Has (fun x : Cf (n+2) => 1/‖x j-x i‖*∏ k, f k (x k)) (v*∏ k, if k = i ∨ k = j then 1 else a k) := by
  obtain ⟨i,rfl⟩ := Fin.exists_succAbove_eq h.symm
  --> i : Fin (n + 1);  h : j ≠ j.succAbove i
  --> q : Has (fun x => f (j.succAbove i) x.1 * (f j x.2 * (1 / ‖x.2 - x.1‖))) v
  --> ⊢ Has (fun x => 1 / ‖x j - x (j.succAbove i)‖ * ∏ k, f k (x k)) (v * ∏ k, if k = j.succAbove i ∨ k = j then 1 else a k)
  rw [← hasE (IEm j), ← hasE (JEm i)]
  --> ⊢ Has (fun x => 1 / ‖(IE j) ((JE i) x) j - (IE j) ((JE i) x) (j.succAbove i)‖ * ∏ k, f k ((IE j) ((JE i) x) k)) …
  have r := Has.prod fun k => p (j.succAbove (i.succAbove k))
  --> r : Has (fun x => ∏ i_1, f (j.succAbove (i.succAbove i_1)) (x i_1)) (∏ i_1, a (j.succAbove (i.succAbove i_1)))
  have t {F : Cf n → ℝ} {G : Space × Space → ℝ} {a b} (r : Has F a) (q : Has G b) : Has (fun x : Cf n × Space × Space => F x.1*G x.2) (a*b) := ⟨r.1.mul_prod q.1, (integral_prod_mul F G).trans (by rw [r.2,q.2])⟩
  refine (t r q).cg (fun x => ?_) ?_ <;> rw [Fin.prod_univ_succAbove _ j, Fin.prod_univ_succAbove _ i] <;> simp <;> ring
lemma oneH {n} (i : Fin n) {f : Fin n → Space → ℝ} {a : Fin n → ℝ} (p : ∀ k, Has (f k) (a k)) {g : Space → ℝ} {v} (q : Has g v) : Has (fun x : Cf n => g (x i)*∏ k ∈ univ.erase i, f k (x k)) (v*∏ k ∈ univ.erase i, a k) := by
  refine (Has.prod (f := fun k => if k = i then g else f k) (a := fun k => if k = i then v else a k) fun k => by split_ifs; exacts [q, p k]).cg (fun x => ?_) ?_ <;>
    rw [← mul_prod_erase univ _ (mem_univ i), if_pos rfl] <;> exact congrArg _ (prod_congr rfl fun k h => by rw [if_neg (ne_of_mem_erase h)])
lemma cI {n} {ψ : Cf n → ℝ} (c : Continuous ψ) (s : HasCompactSupport ψ) : MemLp ψ 2 := c.memLp_of_hasCompactSupport s
lemma fermi {n up} {ψ : Cf (n+1) → ℝ} (c : ContDiff ℝ 1 ψ) (cs : HasCompactSupport ψ) (N : ∫ x, ψ x^2 = 1) (P : Pauli up ψ) {ι} (s : Finset ι) (Φ : ι → Space → ℝ) (m : ∀ k, MemLp (Φ k) 2) (U : Space → ℝ) (I : ∀ i, Integrable fun x => U (x i)*ψ x^2)
    (h : ∀ f : Space → ℝ, ContDiff ℝ 1 f → HasCompactSupport f → 0 ≤ (∫ x, 1/2*∑ k, fderiv ℝ f x (ee k)^2-U x*f x^2)+∑ k ∈ s, (∫ x, Φ k x*f x)^2) :
    ∃ v, Has (fun x => kinetic (fun _ => 1) ψ x-(∑ i, U (x i))*ψ x^2) v ∧ 0 ≤ v+2*∑ k ∈ s, ∫ x, Φ k x^2 := by
  choose o ho lo using fun k => occ (cI c.continuous cs) N P (m k)
  --> o : ι → Fin (n + 1) → ℝ
  --> ho : ∀ (k : ι) (i : Fin (n + 1)), Has (fun z => (∫ (y : Space), Φ k y * ψ (ins i y z)) ^ 2) (o k i)
  --> lo : ∀ (k : ι), ∑ i, o k i ≤ 2 * ∫ (y : Space), Φ k y ^ 2
  have c1 := c.continuous_fderiv one_ne_zero
  --> c1 : Continuous (fderiv ℝ ψ)
  let E (i) (x : Cf (n+1)) := 1/2*∑ k, fderiv ℝ ψ x (Pi.single i (ee k))^2-U (x i)*ψ x^2
  have J (i) : Has (E i) _ := .of (((integrable_finset_sum _ fun k _ => (cI (by fun_prop) (cs.fderiv_apply ℝ _)).integrable_sq).const_mul _).sub (I i))
  --> J : ∀ (i : Fin (n + 1)), Has (E i) (∫ (x : Cf (n + 1)), E i x)
  refine ⟨_, (Has.sum univ fun i _ => J i).cg (fun x => ?_) rfl, ?_⟩
  --> x : Cf (n + 1)  ⊢ ∑ i, E i x = kinetic (fun x => 1) ψ x - (∑ i, U (x i)) * ψ x ^ 2
  · rw [kinetic, sum_mul, ← sum_sub_distrib]; sc i hi; simp only [E, Fin.sum_univ_three]; ring
  --> ⊢ 0 ≤ (∑ i, ∫ (x : Cf (n + 1)), E i x) + 2 * ∑ k ∈ s, ∫ (x : Space), Φ k x ^ 2
  have k (i) : 0 ≤ (∫ x, E i x)+∑ k ∈ s, o k i := by
    rw [← (((hasE (IEm i)).2 (J i)).fub.add (Has.sum s fun k _ => ho k i)).2]
    --> ⊢ 0 ≤ ∫ (x : Cf n), (fun x => (∫ (y : Space), E i ((IE i) (x, y))) + ∑ i_1 ∈ s, (∫ (y : Space), Φ i_1 y * ψ (ins i y x)) ^ 2) x
    refine integral_nonneg fun z => ?_
    --> z : Cf n
    --> ⊢ 0 z ≤ (∫ (y : Space), E i ((IE i) (z, y))) + ∑ i_1 ∈ s, (∫ (y : Space), Φ i_1 y * ψ (ins i y z)) ^ 2
    have e : (fun y => ψ (ins i y z)) = ψ ∘ Function.update (ins i 0 z) i := by ext; /-> x✝ : Space  ⊢ ψ (ins i x✝ z) = (ψ ∘ Function.update (ins i 0 z) i) x✝ -/ simp
    have d (y v) : fderiv ℝ (fun y => ψ (ins i y z)) y v = fderiv ℝ ψ (ins i y z) (Pi.single i v) := by
      rw [e, ((c.differentiable one_ne_zero _).hasFDerivAt.comp y (hasFDerivAt_update (𝕜 := ℝ) (i := i) (ins i 0 z) y)).fderiv]
      --> ⊢ (fderiv ℝ ψ (Function.update (ins i 0 z) i y) ∘SL ContinuousLinearMap.pi (Pi.single i (ContinuousLinearMap.id ℝ Space))) v = …
      simp; congr 1; funext j; /-> j : Fin (n + 1)  ⊢ (Pi.single i (ContinuousLinearMap.id ℝ Space) j) v = Pi.single i v j -/ by_cases p : j = i <;> simp [p, Pi.single_apply]
    have := h (fun y => ψ (ins i y z)) (e ▸ c.comp (contDiff_update _ _ _)) (e ▸ cs.comp_isClosedEmbedding (isClosedEmbedding_update _ _))
    --> this : 0 ≤ (∫ (x : Space), 1 / 2 * ∑ k, (fderiv ℝ (fun y => ψ (ins i y z)) x) (ee k) ^ 2 - U x * ψ (ins i x z) ^ 2) + ∑ k ∈ s, (∫ (x : Space), Φ k x * ψ (ins i x z)) ^ 2
    simpa only [d, E, IEa, ins1, Pi.zero_apply] using this
  have a := sum_nonneg fun i (_ : i ∈ univ) => k i
  --> a : 0 ≤ ∑ i, ((∫ (x : Cf (n + 1)), E i x) + ∑ k ∈ s, o k i)
  rw [sum_add_distrib, sum_comm] at a
  --> a : 0 ≤ (∑ x, ∫ (x_1 : Cf (n + 1)), E x x_1) + ∑ y ∈ s, ∑ x, o y x
  rw [mul_sum]; /-> ⊢ 0 ≤ (∑ i, ∫ (x : Cf (n + 1)), E i x) + ∑ i ∈ s, 2 * ∫ (x : Space), Φ i x ^ 2 -/ exact a.trans (add_le_add le_rfl (sum_le_sum fun k _ => lo k))
lemma gdom {n} {ψ V : Cf n → ℝ} (c : Continuous ψ) (s : HasCompactSupport ψ) (I : Integrable fun x => V x*∏ k, ga 1 0 (x k)) : Integrable fun x => V x*ψ x^2 := by
  have p (x : Cf n) : ∏ k, ga 1 0 (x k) ≠ 0 := (prod_pos fun k _ => by unfold ga; positivity).ne'
  have := (gaC 1 0).continuous
  --> this : Continuous (ga 1 0)
  have k : Continuous fun x => ψ x*(ψ x/∏ k, ga 1 0 (x k)) := c.mul (c.div (by fun_prop) p)
  obtain ⟨C,b⟩ := k.bounded_above_of_compact_support s.mul_right
  --> C : ℝ;  b : ∀ (x : Cf n), ‖ψ x * (ψ x / ∏ k, ga 1 0 (x k))‖ ≤ C
  exact (I.mul_bdd k.aestronglyMeasurable (.of_forall b)).congr (.of_forall fun x => by have := p x; /-> x : Cf n;  this : ∏ k, ga 1 0 (x k) ≠ 0  ⊢ (fun x => (V x * ∏ k, ga 1 0 (x k)) * (ψ x * (ψ x / ∏ k, ga 1 0 (x k)))) x = (fun x => V x * ψ x ^ 2) x -/ field_simp)
lemma gdom1 {n} {ψ : Cf n → ℝ} (c : Continuous ψ) (s : HasCompactSupport ψ) {U : Space → ℝ} (I : Integrable fun x => ga 1 0 x*U x) (i) : Integrable fun x => U (x i)*ψ x^2 :=
  gdom c s ((oneH i (fun _ => gai one_pos 0) (.of I)).cg (fun x => by rw [← mul_prod_erase univ _ (mem_univ i)]; ring) rfl).1
lemma gdom2 {n} {ψ : Cf (n+2) → ℝ} (c : Continuous ψ) (s : HasCompactSupport ψ) (i j) : Integrable fun x => 1/‖x j-x i‖*ψ x^2 := by
  by_cases h : j = i
  --> h : j = i
  · simp [h]
  --> h : ¬j = i
  · exact gdom c s (pairH h (fun _ => gai one_pos 0) (gae one_pos one_pos 0 0)).1
lemma aeinj {n} : ∀ᵐ x : Cf (n+1), x.Injective := by
  refine ae_all_iff.2 fun i => ae_all_iff.2 fun j => ?_
  --> i j : Fin (n + 1)  ⊢ ∀ᵐ (a : Cf (n + 1)), a i = a j → i = j
  by_cases h : j = i
  --> h : j = i
  · simp [h]
  --> h : ¬j = i
  obtain ⟨j,rfl⟩ := Fin.exists_succAbove_eq h
  --> j : Fin n;  h : ¬i.succAbove j = i
  --> ⊢ ∀ᵐ (a : Cf (n + 1)), a i = a (i.succAbove j) → i = i.succAbove j
  rw [← (IEm i).map_eq, (IE i).measurableEmbedding.ae_map_iff]
  --> ⊢ ∀ᵐ (x : Cf n × Space), (IE i) x i = (IE i) x (i.succAbove j) → i = i.succAbove j
  have : ∀ᵐ p : Cf n × Space, p.2 ≠ p.1 j := (Measure.ae_prod_iff_ae_ae (measurableSet_eq_fun (by fun_prop) (by fun_prop)).compl).2 (.of_forall fun z => volume.ae_ne (z j))
  exact this.mono fun p h => by simp [h]
lemma cutoff {n up nu} {m : ℝ} (h : ∀ f, (molecule n up nu).IsState f → m ≤ (molecule n up nu).energy f) {ψ : Cf n → ℝ} (c : ContDiff ℝ (⊤:ℕ∞) ψ) (P : Pauli up ψ) {N T V} (hN : Has (fun x => ψ x^2) N) (N0 : 0 < N) (hT : Has (kinetic (fun _ => 1) ψ) T) (hV : Has (fun x => (molecule n up nu).potential x*ψ x^2) V) :
    (∃ f, (molecule n up nu).IsState f) ∧ m ≤ (T+V)/N := by
  set M := molecule n up nu
  --> ⊢ (∃ f, M.IsState f) ∧ m ≤ (T + V) / N
  let β : ContDiffBump (0:Space) := ⟨1,2,one_pos,one_lt_two⟩
  obtain ⟨b,cb,sb,b0,bs⟩ : ∃ b : Cf n → ℝ, ContDiff ℝ (⊤:ℕ∞) b ∧ HasCompactSupport b ∧ b 0 = 1 ∧ ∀ x (σ : Equiv.Perm (Fin n)), b (x ∘ σ) = b x := by
    refine ⟨fun x => ∏ i, β (x i), contDiff_prod fun i _ => β.contDiff.comp (contDiff_apply _ _ i), .intro (isCompact_univ_pi fun _ => β.hasCompactSupport) fun x p => ?_, prod_eq_one fun _ _ => β.one_of_mem_closedBall (by simp [β]), fun x σ => σ.prod_comp univ (fun i => β (x i)) (by simp)⟩
    --> x : Cf n;  p : x ∉ Set.univ.pi fun x => tsupport ↑β  ⊢ ∏ i, ↑β (x i) = 0
    obtain ⟨i,p⟩ := not_forall.1 (mt Set.mem_univ_pi.2 p)
    --> i : Fin n;  p : x i ∉ tsupport ↑β
    exact prod_eq_zero (mem_univ i) (image_eq_zero_of_notMem_tsupport p)
  have c0 := c.continuous; have c1 := c.continuous_fderiv (by simp)
  --> c0 : Continuous ψ;  c1 : Continuous (fderiv ℝ ψ)
  have cb0 := cb.continuous; have cb1 := cb.continuous_fderiv (by simp)
  --> cb0 : Continuous b;  cb1 : Continuous (fderiv ℝ b)
  let C (F : ℝ → Cf n → ℝ) := ∃ v : ℝ → ℝ, Continuous v ∧ ∀ t, Has (F t) (v t)
  have K {a g : Cf n → ℝ} (ca : Continuous a) (sa : HasCompactSupport a) (I : Integrable g) : C fun t x => a (t • x)*g x := by
    obtain ⟨B,p⟩ := ca.bounded_above_of_compact_support sa
    --> B : ℝ;  p : ∀ (x : Cf n), ‖a x‖ ≤ B
    have J (t : ℝ) : Integrable fun x => a (t • x)*g x := I.bdd_mul (Continuous.aestronglyMeasurable (by fun_prop)) (.of_forall fun x => p _)
    exact ⟨_, continuous_of_dominated (fun t => (J t).1) (fun t => .of_forall fun x => by rw [norm_mul]; exact mul_le_mul_of_nonneg_right (p _) (norm_nonneg _)) (I.norm.const_mul B) (.of_forall fun x => by fun_prop), fun t => .of (J t)⟩
  let f (t : ℝ) (x : Cf n) := b (t • x)*ψ x
  have mψ : MemLp ψ 2 := (memLp_two_iff_integrable_sq c0.aestronglyMeasurable).2 hN.1
  have D (i k) : C fun t x => fderiv ℝ (f t) x (Pi.single i (ee k))^2/(2*1) := by
    have md : MemLp (fun x => fderiv ℝ ψ x (Pi.single i (ee k))) 2 := by
      refine (memLp_two_iff_integrable_sq (Continuous.aestronglyMeasurable (by fun_prop))).2 ((hT.1.const_mul (2*1)).mono' (Continuous.aestronglyMeasurable (by fun_prop)) (.of_forall fun x => ?_))
      --> x : Fin n → Space  ⊢ ‖(fderiv ℝ ψ x) (Pi.single i (ee k)) ^ 2‖ ≤ 2 * 1 * kinetic (fun x => 1) ψ x
      rw [norm_of_nonneg (sq_nonneg _), ← div_le_iff₀' (by norm_num), kinetic, ← Fintype.sum_prod_type']
      --> ⊢ … / (2 * 1) ≤ ∑ x_1, (fderiv ℝ ψ x) (Pi.single x_1.1 (EuclideanSpace.single x_1.2 1)) ^ 2 / (2 * 1)
      exact single_le_sum (f := fun p : Fin n × Fin 3 => fderiv ℝ ψ x (Pi.single p.1 (ee p.2))^2/(2*1)) (fun _ _ => by positivity) (mem_univ (i,k))
    generalize (Pi.single i (ee k) : Cf n) = v at *
    --> v : Fin n → Space;  md : MemLp (fun x => (fderiv ℝ ψ x) v) 2 volume
    --> ⊢ C fun t x => (fderiv ℝ (f t) x) v ^ 2 / (2 * 1)
    obtain ⟨A,cA,hA⟩ := K (cb0.mul cb0) sb.mul_right md.integrable_sq
    --> A : ℝ → ℝ;  cA : Continuous A
    --> hA : ∀ (t : ℝ), Has ((fun t x => (b * b) (t • x) * (fderiv ℝ ψ x) v ^ 2) t) (A t)
    obtain ⟨B,cB,hB⟩ := K (a := fun x => b x*fderiv ℝ b x v) (by fun_prop) sb.mul_right (md.integrable_mul mψ)
    --> B : ℝ → ℝ;  cB : Continuous B
    --> hB : ∀ (t : ℝ), Has ((fun t x => b (t • x) * (fderiv ℝ b (t • x)) v * ((fun x => (fderiv ℝ ψ x) v) * ψ) x) t) (B t)
    obtain ⟨E,cE,hE⟩ := K (a := fun x => fderiv ℝ b x v*fderiv ℝ b x v) (by fun_prop) (sb.fderiv_apply ℝ v).mul_right hN.1
    --> E : ℝ → ℝ;  cE : Continuous E
    --> hE : ∀ (t : ℝ), Has ((fun t x => (fderiv ℝ b (t • x)) v * (fderiv ℝ b (t • x)) v * ψ x ^ 2) t) (E t)
    refine ⟨fun t => 1/2*A t+t*B t+t^2/2*E t, by fun_prop, fun t => ((((hA t).mul _).add ((hB t).mul _)).add ((hE t).mul _)).cg (fun x => ?_) rfl⟩
    --> t : ℝ;  x : Cf n
    --> ⊢ 1 / 2 * (fun t x => (b * b) (t • x) * (fderiv ℝ ψ x) v ^ 2) t x + t * (fun t x => b (t • x) * (fderiv ℝ b (t • x)) v * ((fun x => (fderiv ℝ ψ x) v) * ψ) x) t x + t ^ 2 / 2 * (fun t x => (fderiv ℝ b (t • x)) v * (fderiv ℝ b (t • x)) v * ψ x ^ 2) t x = (fun t x => (fderiv ℝ (f t) x) v ^ 2 / (2 * 1)) t x
    have : fderiv ℝ (f t) x = _ := (((cb.differentiable (by simp) _).hasFDerivAt.comp x ((hasFDerivAt_id x).const_smul t)).mul (c.differentiable (by simp) x).hasFDerivAt).fderiv
    --> this : fderiv ℝ (f t) x = (b ∘ (t • id)) x • fderiv ℝ ψ x + ψ x • fderiv ℝ b ((t • id) x) ∘SL (t • ContinuousLinearMap.id ℝ (Cf n))
    beta_reduce; rw [this]; simp; /-> ⊢ 2⁻¹ * (b (t • x) * b (t • x) * (fderiv ℝ ψ x) v ^ 2) + t * (b (t • x) * (fderiv ℝ b (t • x)) v * ((fderiv ℝ ψ x) v * ψ x)) + t ^ 2 / 2 * (… * ψ x ^ 2) = (b (t • x) * (fderiv ℝ ψ x) v + ψ x * (t * (fderiv ℝ b (t • x)) v)) ^ 2 / 2 -/ ring
  choose A cA hA using D
  --> A : Fin n → Fin 3 → ℝ → ℝ;  cA : ∀ (i : Fin n) (k : Fin 3), Continuous (A i k)
  --> hA : ∀ (i : Fin n) (k : Fin 3) (t : ℝ), Has ((fun t x => (fderiv ℝ (f t) x) (Pi.single i (ee k)) ^ 2 / (2 * 1)) t) (A i k t)
  obtain ⟨B,cB,hB⟩ := K (cb0.mul cb0) sb.mul_right hV.1
  --> B : ℝ → ℝ;  cB : Continuous B
  --> hB : ∀ (t : ℝ), Has ((fun t x => (b * b) (t • x) * (M.potential x * ψ x ^ 2)) t) (B t)
  obtain ⟨E,cE,hE⟩ := K (cb0.mul cb0) sb.mul_right hN.1
  --> E : ℝ → ℝ;  cE : Continuous E;  hE : ∀ (t : ℝ), Has ((fun t x => (b * b) (t • x) * ψ x ^ 2) t) (E t)
  have e1 (t) : ∫ x, f t x^2 = E t := ((hE t).cg (fun x => by simp [f]; ring) rfl).2
  have e2 (t) : M.energy (f t) = ∑ i, ∑ k, A i k t+B t := (((Has.sum univ fun i _ => Has.sum univ fun k _ => hA i k t).add (hB t)).cg (h := fun x => kinetic M.mass (f t) x+M.potential x*f t x^2) (fun x => congrArg₂ _ rfl (by simp [f]; ring)) rfl).2
  have f0 : f 0 = ψ := by simp [f,b0]
  have E0 : E 0 = N := by rw [← e1, f0, hN.2]
  have ce : Continuous fun t => M.energy (f t) := by simp only [e2]; /-> ⊢ Continuous fun t => ∑ i, ∑ k, A i k t + B t -/ fun_prop
  have ev : ∀ᶠ t in nhdsWithin (0:ℝ) {0}ᶜ, (∃ f, M.IsState f) ∧ m ≤ M.energy (f t)/E t := by
    filter_upwards [self_mem_nhdsWithin, nhdsWithin_le_nhds ((cE.tendsto 0).eventually_const_lt (E0 ▸ N0))] with t (t0 : t ≠ 0) (p : 0 < E t)
    --> t : ℝ;  t0 : t ≠ 0;  p : 0 < E t
    have cf : ContDiff ℝ (⊤:ℕ∞) (f t) := by fun_prop
    obtain ⟨a,ha⟩ : ∃ a : ℝ, a^2 = (E t)⁻¹ := ⟨_, sq_sqrt (by positivity)⟩
    have S : M.IsState (a • f t) := by
      refine ⟨cf.const_smul a, HasCompactSupport.mul_left (f := fun _ => a) (sb.comp_smul t0).mul_right, fun i j u v x => ?_, ?_⟩
      --> i j : Fin n;  u : i ≠ j;  v : ↑i < up ↔ ↑j < up;  x : Fin n → Space
      --> ⊢ (a • f t) (x ∘ ⇑(Equiv.swap i j)) = -(a • f t) x
      · change a*(b ((t • x) ∘ _)*_) = _
        --> ⊢ a * (b ((t • x) ∘ ⇑(Equiv.swap i j)) * ψ (x ∘ ⇑(Equiv.swap i j))) = -(a • f t) x
        rw [bs, P i j u v]; /-> ⊢ a * (b (t • x) * -ψ x) = -(a • f t) x -/ simp [f]
      --> ⊢ ∫ (x : Fin n → Space), (a • f t) x ^ 2 = 1
      · simp [mul_pow, integral_const_mul, e1, ha, p.ne']
    refine ⟨⟨_,S⟩, (h _ S).trans_eq ?_⟩
    --> ⊢ M.energy (a • f t) = M.energy (f t) / E t
    rw [div_eq_inv_mul, ← ha]; unfold Particles.energy; rw [← integral_const_mul]; congr 1; funext x
    --> x : Fin n → Space
    --> ⊢ kinetic M.mass (a • f t) x + M.potential x * (a • f t) x ^ 2 = a ^ 2 * (kinetic M.mass (f t) x + M.potential x * f t x ^ 2)
    simp [kinetic, fderiv_const_smul (cf.differentiable (by simp) x), mul_pow, mul_div_assoc, ← mul_sum]; /-> ⊢ a ^ 2 * ∑ i, ∑ i_1, (fderiv ℝ (f t) x) (Pi.single i (EuclideanSpace.single i_1 1)) ^ 2 / (2 * M.mass i) + M.potential x * (a ^ 2 * f t x ^ 2) = a ^ 2 * (∑ i, ∑ k, (fderiv ℝ (f t) x) (Pi.single i (EuclideanSpace.single k 1)) ^ 2 / (2 * M.mass i) + M.potential x * f t x ^ 2) -/ ring
  refine ⟨ev.exists.choose_spec.1, (ge_of_tendsto (((ce.tendsto 0).div (cE.tendsto 0) (E0 ▸ N0.ne')).mono_left nhdsWithin_le_nhds) (ev.mono fun _ p => p.2)).trans_eq ?_⟩
  --> ⊢ M.energy (f 0) / E 0 = (T + V) / N
  rw [f0,E0]; /-> ⊢ M.energy ψ / N = (T + V) / N -/ exact congrArg (·/N) (hT.add hV).2
section
open Equiv
variable {n : ℕ} (up : ℕ)
def GG (n : ℕ) : Finset (Perm (Fin n)) := univ.filter fun σ => ∀ k, ((σ k).1 < up ↔ k.1 < up)
lemma Gm {up} {σ : Perm (Fin n)} : σ ∈ GG up n ↔ ∀ k, ((σ k).1 < up ↔ k.1 < up) := by simp [GG]
def sg (σ : Perm (Fin n)) : ℝ := ((Perm.sign σ : ℤ) : ℝ)
lemma sg2 (σ : Perm (Fin n)) : sg σ*sg σ = 1 := by rcases Int.units_eq_one_or (Perm.sign σ) with h|h <;> simp [sg,h]
lemma sws {up} {i j : Fin n} (h : i.1 < up ↔ j.1 < up) (k) : (swap i j k).1 < up ↔ k.1 < up := by rw [swap_apply_def]; /-> ⊢ ↑(if k = i then j else if k = j then i else k) < up ↔ ↑k < up -/ grind
def sla (φ : Fin n → Space → ℝ) (x : Cf n) := ∑ σ ∈ GG up n, sg σ*∏ k, φ (σ k) (x k)
lemma slaP (φ : Fin n → Space → ℝ) : Pauli up (sla up φ) := by
  intro i j h u x
  --> i j : Fin n;  h : i ≠ j;  u : ↑i < up ↔ ↑j < up;  x : Fin n → Space
  --> ⊢ sla up φ (x ∘ ⇑(swap i j)) = -sla up φ x
  rw [sla, sla, ← sum_neg_distrib]
  --> ⊢ ∑ σ ∈ GG up n, sg σ * ∏ k, φ (σ k) ((x ∘ ⇑(swap i j)) k) = ∑ x_1 ∈ GG up n, -(sg x_1 * ∏ k, φ (x_1 k) (x k))
  refine sum_equiv (Equiv.mulRight (swap i j)) (fun σ => ?_) fun σ _ => ?_
  --> σ : Perm (Fin n)  ⊢ σ ∈ GG up n ↔ (Equiv.mulRight (swap i j)) σ ∈ GG up n
  · rw [Gm, Gm, (swap i j).surjective.forall]; simp only [sws u]; /-> ⊢ (∀ (x : Fin n), ↑(σ ((swap i j) x)) < up ↔ ↑x < up) ↔ ∀ (k : Fin n), ↑(((Equiv.mulRight (swap i j)) σ) k) < up ↔ ↑k < up -/ rfl
  --> σ : Perm (Fin n);  x✝ : σ ∈ GG up n
  --> ⊢ … = -(sg ((Equiv.mulRight (swap i j)) σ) * ∏ k, φ (((Equiv.mulRight (swap i j)) σ) k) (x k))
  · rw [← Equiv.prod_comp (swap i j)]; /-> ⊢ sg σ * ∏ i_1, φ (σ ((swap i j) i_1)) ((x ∘ ⇑(swap i j)) ((swap i j) i_1)) = … -/ simp [sg,h]
def ON (φ : Fin n → Space → ℝ) := ∀ a b, (a.1 < up ↔ b.1 < up) → Has (fun x => φ a x*φ b x) (if a = b then 1 else 0)
variable {up}
lemma ON.g {φ : Fin n → Space → ℝ} (o : ON up φ) {σ τ} (a : σ ∈ GG up n) (b : τ ∈ GG up n) (k) : Has (fun x => φ (σ k) x*φ (τ k) x) (if σ k = τ k then 1 else 0) := o _ _ ((Gm.1 a k).trans (Gm.1 b k).symm)
lemma sla0 {φ : Fin n → Space → ℝ} (o : ON up φ) : Has (fun x => sla up φ x^2) (GG up n).card := by
  refine (Has.sum _ fun σ a => Has.sum _ fun τ b => (Has.prod (o.g a b)).mul (sg σ*sg τ)).cg (fun x => ?_) ?_
  --> x : Fin n → Space
  --> ⊢ ∑ i ∈ GG up n, ∑ i_1 ∈ GG up n, sg i * sg i_1 * ∏ i_2, φ (i i_2) (x i_2) * φ (i_1 i_2) (x i_2) = sla up φ x ^ 2
  · rw [sq, sla, sum_mul_sum]; sc σ a; sc τ b; rw [prod_mul_distrib]; /-> σ : Perm (Fin n);  a : σ ∈ GG up n;  τ : Perm (Fin n);  b : τ ∈ GG up n  ⊢ sg σ * sg τ * ((∏ x_1, φ (σ x_1) (x x_1)) * ∏ x_1, φ (τ x_1) (x x_1)) = (sg σ * ∏ k, φ (σ k) (x k)) * (sg τ * ∏ k, φ (τ k) (x k)) -/ ring
  --> ⊢ (∑ i ∈ GG up n, ∑ i_1 ∈ GG up n, sg i * sg i_1 * ∏ i_2, if i i_2 = i_1 i_2 then 1 else 0) = ↑(#(GG up n))
  · simp [prod_boole, ← Equiv.ext_iff, sg2]
lemma sla1 {φ : Fin n → Space → ℝ} (o : ON up φ) {g : Fin n → Fin n → Space → ℝ} {v : Fin n → Fin n → ℝ} (h : ∀ a b, Has (g a b) (v a b)) :
    Has (fun x : Cf n => ∑ i, ∑ σ ∈ GG up n, ∑ τ ∈ GG up n, sg σ*sg τ*(g (σ i) (τ i) (x i)*∏ k ∈ univ.erase i, φ (σ k) (x k)*φ (τ k) (x k))) ((GG up n).card*∑ a, v a a) := by
  refine (Has.sum univ fun i _ => Has.sum _ fun σ a => Has.sum _ fun τ b => (oneH i (o.g a b) (h (σ i) (τ i))).mul (sg σ*sg τ)).cg (fun x => rfl) ?_
  --> ⊢ ∑ i, ∑ i_1 ∈ GG up n, ∑ i_2 ∈ GG up n, sg i_1 * sg i_2 * (v (i_1 i) (i_2 i) * ∏ k ∈ univ.erase i, if i_1 k = i_2 k then 1 else 0) = ↑(#(GG up n)) * ∑ a, v a a
  rw [sum_comm, ← nsmul_eq_mul, ← sum_const]; sc σ a
  --> σ : Perm (Fin n);  a : σ ∈ GG up n
  --> ⊢ ∑ x, ∑ i ∈ GG up n, sg σ * sg i * (v (σ x) (i x) * ∏ k ∈ univ.erase x, if σ k = i k then 1 else 0) = ∑ a, v a a
  rw [← Equiv.sum_comp σ fun a => v a a]; sc i hi
  --> i : Fin n;  hi : i ∈ univ
  --> ⊢ ∑ i_1 ∈ GG up n, sg σ * sg i_1 * (v (σ i) (i_1 i) * ∏ k ∈ univ.erase i, if σ k = i_1 k then 1 else 0) = v (σ i) (σ i)
  rw [sum_eq_single_of_mem σ a]
  --> ⊢ sg σ * sg σ * (v (σ i) (σ i) * ∏ k ∈ univ.erase i, if σ k = σ k then 1 else 0) = v (σ i) (σ i)
  · simp [sg2]
  --> ⊢ ∀ b ∈ GG up n, b ≠ σ → sg σ * sg b * (v (σ i) (b i) * ∏ k ∈ univ.erase i, if σ k = b k then 1 else 0) = 0
  intro τ _ ne
  --> τ : Perm (Fin n);  a✝ : τ ∈ GG up n;  ne : τ ≠ σ
  --> ⊢ sg σ * sg τ * (v (σ i) (τ i) * ∏ k ∈ univ.erase i, if σ k = τ k then 1 else 0) = 0
  obtain ⟨k,p,q⟩ : ∃ k, k ≠ i ∧ σ k ≠ τ k := by
    contrapose! ne; refine Equiv.ext fun k => ?_
    --> ne : ∀ (k : Fin n), k ≠ i → σ k = τ k;  k : Fin n  ⊢ τ k = σ k
    obtain ⟨l,e⟩ := σ.surjective (τ k)
    --> l : Fin n;  e : σ l = τ k
    have : τ l = τ k → l = k := fun h => τ.injective h
    grind
  rw [prod_eq_zero (i := k) (by simp [p]) (if_neg q)]; /-> ⊢ sg σ * sg τ * (v (σ i) (τ i) * 0) = 0 -/ simp
lemma slaV {φ : Fin n → Space → ℝ} (o : ON up φ) {U : Space → ℝ} {v : Fin n → Fin n → ℝ} (h : ∀ a b, Has (fun x => φ a x*φ b x*U x) (v a b)) : Has (fun x => (∑ i, U (x i))*sla up φ x^2) ((GG up n).card*∑ a, v a a) := by
  refine (sla1 o h).cg (fun x => ?_) rfl
  --> x : Cf n
  --> ⊢ ∑ i, ∑ σ ∈ GG up n, ∑ τ ∈ GG up n, sg σ * sg τ * (φ (σ i) (x i) * φ (τ i) (x i) * U (x i) * ∏ k ∈ univ.erase i, φ (σ k) (x k) * φ (τ k) (x k)) = (∑ i, U (x i)) * sla up φ x ^ 2
  rw [sum_mul]; sc i hi; rw [sq, sla, sum_mul_sum, mul_sum]; sc σ a; rw [mul_sum]; sc τ b
  --> i : Fin n;  hi : i ∈ univ;  σ : Perm (Fin n);  a : σ ∈ GG up n;  τ : Perm (Fin n);  b : τ ∈ GG up n
  --> ⊢ … = U (x i) * ((sg σ * ∏ k, φ (σ k) (x k)) * (sg τ * ∏ k, φ (τ k) (x k)))
  rw [← mul_prod_erase univ _ hi, ← mul_prod_erase univ _ hi, prod_mul_distrib]; /-> ⊢ sg σ * sg τ * (… * ((∏ x_1 ∈ univ.erase i, φ (σ x_1) (x x_1)) * ∏ x_1 ∈ univ.erase i, φ (τ x_1) (x x_1))) = U (x i) * (sg σ * (φ (σ i) (x i) * ∏ x_1 ∈ univ.erase i, φ (σ x_1) (x x_1)) * (sg τ * (φ (τ i) (x i) * ∏ x_1 ∈ univ.erase i, φ (τ x_1) (x x_1)))) -/ ring
lemma slaT {φ : Fin n → Space → ℝ} (o : ON up φ) (d : ∀ a, Differentiable ℝ (φ a)) {v : Fin n → Fin n → ℝ} (h : ∀ a b, Has (fun x => ∑ k, fderiv ℝ (φ a) x (ee k)*fderiv ℝ (φ b) x (ee k)/2) (v a b)) : Has (kinetic (fun _ => 1) (sla up φ)) ((GG up n).card*∑ a, v a a) := by
  refine (sla1 o h).cg (fun x => ?_) rfl
  --> x : Cf n
  --> ⊢ ∑ i, ∑ σ ∈ GG up n, ∑ τ ∈ GG up n, sg σ * sg τ * ((∑ k, (fderiv ℝ (φ (σ i)) (x i)) (ee k) * (fderiv ℝ (φ (τ i)) (x i)) (ee k) / 2) * ∏ k ∈ univ.erase i, φ (σ k) (x k) * φ (τ k) (x k)) = kinetic (fun x => 1) (sla up φ) x
  sc i hi
  --> i : Fin n;  hi : i ∈ univ
  --> ⊢ … = ∑ k, (fderiv ℝ (sla up φ) x) (Pi.single i (EuclideanSpace.single k 1)) ^ 2 / (2 * (fun x => 1) i)
  have D (y) : fderiv ℝ (sla up φ) x (Pi.single i y) = ∑ σ ∈ GG up n, sg σ*((∏ k ∈ univ.erase i, φ (σ k) (x k))*fderiv ℝ (φ (σ i)) (x i) y) := by
    have : fderiv ℝ (sla up φ) x = _ := (HasFDerivAt.fun_sum (u := GG up n) fun σ _ => (HasFDerivAt.finset_prod (u := univ) fun k _ => (d (σ k) (x k)).hasFDerivAt.comp x (hasFDerivAt_apply (𝕜 := ℝ) k x)).const_mul (sg σ)).fderiv
    --> this : fderiv ℝ (sla up φ) x = ∑ i ∈ GG up n, sg i • ∑ i_1, (∏ j ∈ univ.erase i_1, φ (i j) (x j)) • fderiv ℝ (φ (i i_1)) (x i_1) ∘SL ContinuousLinearMap.proj i_1
    rw [this, ContinuousLinearMap.sum_apply]; sc σ a
    --> σ : Perm (Fin n);  a : σ ∈ GG up n
    --> ⊢ (sg σ • ∑ i, (∏ j ∈ univ.erase i, φ (σ j) (x j)) • fderiv ℝ (φ (σ i)) (x i) ∘SL ContinuousLinearMap.proj i) (Pi.single i y) = …
    rw [ContinuousLinearMap.smul_apply, ContinuousLinearMap.sum_apply, sum_eq_single_of_mem i hi]
    --> ⊢ sg σ • ((∏ j ∈ univ.erase i, φ (σ j) (x j)) • …) (Pi.single i y) = …
    · simp
    --> ⊢ ∀ b ∈ univ, b ≠ i → ((∏ j ∈ univ.erase b, φ (σ j) (x j)) • fderiv ℝ (φ (σ b)) (x b) ∘SL ContinuousLinearMap.proj b) (Pi.single i y) = 0
    · intro k _ p; /-> k : Fin n;  a✝ : k ∈ univ;  p : k ≠ i  ⊢ ((∏ j ∈ univ.erase k, φ (σ j) (x j)) • fderiv ℝ (φ (σ k)) (x k) ∘SL ContinuousLinearMap.proj k) (Pi.single i y) = 0 -/ simp [p]
  simp only [D, sq, sum_mul_sum, sum_div, Fin.sum_univ_three, ← sum_add_distrib]; sc σ a; sc τ b; rw [prod_mul_distrib]; /-> σ : Perm (Fin n);  a : σ ∈ GG up n;  τ : Perm (Fin n);  b : τ ∈ GG up n  ⊢ (long) -/ ring
lemma slaE {φ : Fin (n+2) → Space → ℝ} (o : ON up φ) {v : Fin (n+2) → Fin (n+2) → Fin (n+2) → Fin (n+2) → ℝ} (h : ∀ a b c d, Has (fun x : Space × Space => φ a x.1*φ b x.1*(φ c x.2*φ d x.2*(1/‖x.2-x.1‖))) (v a b c d)) :
    Has (fun x => ∑ i, ∑ j, 1/‖x j-x i‖*sla up φ x^2) ((GG up (n+2)).card*∑ a, ∑ b, (v a a b b-if (a.1 < up ↔ b.1 < up) then v a b b a else 0)) := by
  let W (a b : Fin (n+2)) := v a a b b-if (a.1 < up ↔ b.1 < up) then v a b b a else 0
  have k (i j) : Has (fun x => 1/‖x j-x i‖*sla up φ x^2) (∑ σ ∈ GG up (n+2), W (σ i) (σ j)) := by
    by_cases ne : j = i
    --> ne : j = i
    · simp [ne, W, Has]
    --> ne : ¬j = i
    refine (Has.sum _ fun σ a => Has.sum _ fun τ b => (pairH ne (o.g a b) (h (σ i) (τ i) (σ j) (τ j))).mul (sg σ*sg τ)).cg (fun x => ?_) ?_
    --> x : Cf (n + 2)
    --> ⊢ ∑ i_1 ∈ GG up (n + 2), ∑ i_2 ∈ GG up (n + 2), sg i_1 * sg i_2 * (1 / ‖x j - x i‖ * ∏ k, φ (i_1 k) (x k) * φ (i_2 k) (x k)) = 1 / ‖x j - x i‖ * sla up φ x ^ 2
    · rw [sq, sla, sum_mul_sum, mul_sum]; sc σ a; rw [mul_sum]; sc τ b; rw [prod_mul_distrib]; /-> σ : Perm (Fin (n + 2));  a : σ ∈ GG up (n + 2);  τ : Perm (Fin (n + 2));  b : τ ∈ GG up (n + 2)  ⊢ sg σ * sg τ * (1 / ‖x j - x i‖ * ((∏ x_1, φ (σ x_1) (x x_1)) * ∏ x_1, φ (τ x_1) (x x_1))) = 1 / ‖x j - x i‖ * ((sg σ * ∏ k, φ (σ k) (x k)) * (sg τ * ∏ k, φ (τ k) (x k))) -/ ring
    --> ⊢ ∑ i_1 ∈ GG up (n + 2), ∑ i_2 ∈ GG up (n + 2), sg i_1 * sg i_2 * (v (i_1 i) (i_2 i) (i_1 j) (i_2 j) * ∏ k, if k = i ∨ k = j then 1 else if i_1 k = i_2 k then 1 else 0) = ∑ σ ∈ GG up (n + 2), W (σ i) (σ j)
    sc σ a
    --> σ : Perm (Fin (n + 2));  a : σ ∈ GG up (n + 2)
    --> ⊢ ∑ i_1 ∈ GG up (n + 2), sg σ * sg i_1 * (v (σ i) (i_1 i) (σ j) (i_1 j) * ∏ k, if k = i ∨ k = j then 1 else if σ k = i_1 k then 1 else 0) = W (σ i) (σ j)
    have e (τ : Perm (Fin (n+2))) : (∏ k, if k = i ∨ k = j then (1:ℝ) else if σ k = τ k then 1 else 0) = (if τ = σ then 1 else 0)+if τ = σ*swap i j then 1 else 0 := by
      by_cases p : τ = σ
      --> p : τ = σ
      · simp [p, Ne.symm ne]
      --> p : ¬τ = σ
      by_cases q : τ = σ*swap i j
      --> q : τ = σ * swap i j
      · rw [if_neg p, if_pos q, zero_add]; refine prod_eq_one fun k _ => ?_
        --> k : Fin (n + 2);  x✝ : k ∈ univ  ⊢ (if k = i ∨ k = j then 1 else if σ k = τ k then 1 else 0) = 1
        by_cases u : k = i <;> by_cases v : k = j <;> simp [q, swap_apply_def, u, v]
      --> q : ¬τ = σ * swap i j
      obtain ⟨k,u,v⟩ : ∃ k, ¬(k = i ∨ k = j) ∧ σ k ≠ τ k := by
        by_contra! c
        --> c : ∀ (k : Fin (n + 2)), k ≠ i ∧ k ≠ j → σ k = τ k  ⊢ False
        have t (k) (hk : k = i ∨ k = j) : τ k = σ i ∨ τ k = σ j := by
          obtain ⟨l,e⟩ := σ.surjective (τ k)
          --> l : Fin (n + 2);  e : σ l = τ k
          have : τ l = τ k → l = k := fun h => τ.injective h
          have := c l
          --> this : l ≠ i ∧ l ≠ j → σ l = τ l
          grind
        have ti := t i (.inl rfl); have tj := t j (.inr rfl)
        --> ti : τ i = σ i ∨ τ i = σ j;  tj : τ j = σ i ∨ τ j = σ j
        have := τ.injective.ne ne
        --> this : τ j ≠ τ i
        rcases ti with ti|ti
        --> ti : τ i = σ i
        · exact p (Equiv.ext fun k => by have := c k; /-> k : Fin (n + 2);  this : k ≠ i ∧ k ≠ j → σ k = τ k  ⊢ τ k = σ k -/ grind)
        --> ti : τ i = σ j
        · exact q (Equiv.ext fun k => by have := c k; rw [Perm.mul_apply, swap_apply_def]; /-> k : Fin (n + 2);  this : k ≠ i ∧ k ≠ j → σ k = τ k  ⊢ τ k = σ (if k = i then j else if k = j then i else k) -/ grind)
      rw [prod_eq_zero (mem_univ k) (by rw [if_neg u, if_neg v])]; /-> ⊢ 0 = (if τ = σ then 1 else 0) + if τ = σ * swap i j then 1 else 0 -/ simp [p,q]
    have m : σ*swap i j ∈ GG up (n+2) ↔ (i.1 < up ↔ j.1 < up) := by
      simp only [Gm, Perm.mul_apply, Gm.1 a]; /-> ⊢ (∀ (k : Fin (n + 2)), ↑((swap i j) k) < up ↔ ↑k < up) ↔ (↑i < up ↔ ↑j < up) -/ exact ⟨fun h => by simpa using h j, sws⟩
    have s : sg (σ*swap i j) = -sg σ := by simp [sg, Ne.symm ne]
    simp [e, mul_add, sum_add_distrib, a, m, s, sg2, W, Gm.1 a]
    --> ⊢ (v (σ i) (σ i) (σ j) (σ j) + if ↑i < up ↔ ↑j < up then -v (σ i) (σ j) (σ j) (σ i) else 0) = v (σ i) (σ i) (σ j) (σ j) - if ↑i < up ↔ ↑j < up then v (σ i) (σ j) (σ j) (σ i) else 0
    split_ifs <;> ring
  refine (Has.sum univ fun i _ => Has.sum univ fun j _ => k i j).cg (fun _ => rfl) ?_
  --> ⊢ ∑ i, ∑ i_1, ∑ σ ∈ GG up (n + 2), W (σ i) (σ i_1) = ↑(#(GG up (n + 2))) * …
  simp only [sum_comm (t := GG up (n+2))]
  --> ⊢ ∑ y ∈ GG up (n + 2), ∑ x, ∑ x_1, W (y x) (y x_1) = …
  rw [← nsmul_eq_mul, ← sum_const]; sc σ a
  --> σ : Perm (Fin (n + 2));  a : σ ∈ GG up (n + 2)
  --> ⊢ ∑ x, ∑ x_1, W (σ x) (σ x_1) = ∑ a, ∑ b, (v a a b b - if ↑a < up ↔ ↑b < up then v a b b a else 0)
  exact Fintype.sum_equiv σ _ _ fun i => Equiv.sum_comp σ (W (σ i))
end
lemma slaC {n up} {φ : Fin n → Space → ℝ} (c : ∀ a, ContDiff ℝ (⊤:ℕ∞) (φ a)) : ContDiff ℝ (⊤:ℕ∞) (sla up φ) := ContDiff.sum fun _ _ => contDiff_const.mul (contDiff_prod fun i _ => (c _).comp (contDiff_apply _ _ i))
lemma GGp (u n) : (0:ℝ) < (GG u n).card := Nat.cast_pos.2 (card_pos.2 ⟨1,Gm.2 fun _ => Iff.rfl⟩)
namespace Numerics
def pos (a : ℕ) : Space := !₂[X a 0, X a 1, X a 2]
lemma nucl : nuclei = (List.range 36).map fun a => (Z a, pos a) := by
  norm_num [nuclei, List.range_succ, Z, pos, X, XN]
lemma lsum (f : ℕ → ℝ) (n) : ((List.range n).map f).sum = ∑ i ∈ range n, f i := rfl
lemma RRe (a b) : RR a b = ‖pos a-pos b‖^2 := by simp [RR, nsq, pos, sum_range_succ]
lemma nrep (n) : ∀ f : ℕ → ℝ × Space, nuclearRepulsion ((List.range n).map f) = ∑ a ∈ range n, ∑ b ∈ range (n-1-a), (f a).1*(f (a+b+1)).1/‖(f a).2-(f (a+b+1)).2‖ := by
  induction n with
  --> ⊢ ∀ (f : ℕ → ℝ × Space), nuclearRepulsion (List.map f (List.range 0)) = ∑ a ∈ range 0, ∑ b ∈ range (0 - 1 - a), …
  | zero => simp [nuclearRepulsion]
  | succ n ih =>
    --> ih : ∀ (f : ℕ → ℝ × Space), nuclearRepulsion (List.map f (List.range n)) = ∑ a ∈ range n, ∑ b ∈ range (n - 1 - a), (f a).1 * (f (a + b + 1)).1 / ‖(f a).2 - (f (a + b + 1)).2‖
    --> ⊢ ∀ (f : ℕ → ℝ × Space), nuclearRepulsion (List.map f (List.range (n + 1))) = ∑ a ∈ range (n + 1), ∑ b ∈ range (n + 1 - 1 - a), …
    intro f
    --> f : ℕ → ℝ × Space
    rw [List.range_succ_eq_map, List.map_cons, nuclearRepulsion, sum_range_succ', add_comm]
    --> ⊢ nuclearRepulsion (List.map f (List.map Nat.succ (List.range n))) + (List.map (fun m => (f 0).1 * m.1 / ‖(f 0).2 - m.2‖) (List.map f (List.map Nat.succ (List.range n)))).sum = ∑ k ∈ range n, ∑ b ∈ range (n + 1 - 1 - (k + 1)), (f (k + 1)).1 * (f (k + 1 + b + 1)).1 / ‖(f (k + 1)).2 - (f (k + 1 + b + 1)).2‖ + ∑ b ∈ range (n + 1 - 1 - 0), (f 0).1 * (f (0 + b + 1)).1 / ‖(f 0).2 - (f (0 + b + 1)).2‖
    simp only [List.map_map, ih, lsum]; congr 1
    --> ⊢ ∑ a ∈ range n, ∑ b ∈ range (n - 1 - a), ((f ∘ Nat.succ) a).1 * ((f ∘ Nat.succ) (a + b + 1)).1 / ‖((f ∘ Nat.succ) a).2 - ((f ∘ Nat.succ) (a + b + 1)).2‖ = …
    · sc a ha; rw [show n+1-1-(a+1) = n-1-a by omega]; sc b hb; rw [add_right_comm a 1 b]; /-> a : ℕ;  ha : a ∈ range n;  b : ℕ;  hb : b ∈ range (n - 1 - a)  ⊢ … = (f (a + 1)).1 * (f (a + b + 1 + 1)).1 / ‖(f (a + 1)).2 - (f (a + b + 1 + 1)).2‖ -/ rfl
    --> ⊢ ∑ i ∈ range n, (… ∘ f ∘ Nat.succ) i = …
    · simp
lemma pot (x : Cf 148) : (molecule 148 74 nuclei).potential x = 1/2*(∑ i, ∑ j, 1/‖x j-x i‖)-(∑ i, ∑ a ∈ range 36, Z a*(1/‖x i-pos a‖))+En := by
  change coulomb nuclei x+nuclearRepulsion nuclei = _
  --> ⊢ coulomb nuclei x + nuclearRepulsion nuclei = …
  rw [coulomb, sum_sub_distrib, half, nucl, nrep]
  --> ⊢ 1 / 2 * ∑ i, ∑ j, 1 / ‖x j - x i‖ - ∑ x_1, (List.map (fun n => n.1 / ‖x x_1 - n.2‖) (List.map (fun a => (Z a, pos a)) (List.range 36))).sum + ∑ a ∈ range 36, ∑ b ∈ range (36 - 1 - a), (Z a, pos a).1 * (Z (a + b + 1), pos (a + b + 1)).1 / ‖(Z a, pos a).2 - (Z (a + b + 1), pos (a + b + 1)).2‖ = …
  simp only [List.map_map, lsum, En, RRe, sqrt_sq (norm_nonneg _), Function.comp, mul_one_div]
end Numerics
namespace Numerics
lemma tbm (H : Facts) {a} (h : a < 36) : Antitone (tb a) := antitone_nat_of_succ_le fun j => by
  --> ⊢ tb a (j + 1) ≤ tb a j
  by_cases p : j < 32001
  --> p : j < 32001
  · exact H.1 a h j p
  --> p : ¬j < 32001
  · rw [tb, if_neg (by omega)]; /-> ⊢ 0 ≤ tb a j -/ omega
def tv (a : ℕ) (p : Space) := tb a ⌈2000*‖p-pos a‖^2⌉₊
def inb (x h : ℕ) (t : ℝ) := (x:ℝ) ≤ 8000*(t+16) ∧ 8000*(t+16) ≤ x+h
lemma gapl {x h t} (p : inb x h t) (a k) : (gap (XN a k) x h:ℝ)^2 ≤ (8000*(t-X a k))^2 := by
  rw [← sq_abs (8000*_), X]; generalize XN a k = c
  --> c : ℕ  ⊢ ↑(gap c x h) ^ 2 ≤ |8000 * (t - (↑c / 8000 - 16))| ^ 2
  refine pow_le_pow_left₀ (by positivity) ?_ 2
  --> ⊢ ↑(gap c x h) ≤ |8000 * (t - (↑c / 8000 - 16))|
  obtain e|e|e : gap c x h = 0 ∨ gap c x h+c = x ∨ gap c x h+x+h = c := by unfold gap; /-> ⊢ x - c + (c - (x + h)) = 0 ∨ x - c + (c - (x + h)) + c = x ∨ x - c + (c - (x + h)) + x + h = c -/ omega
  · rw [e, Nat.cast_zero]; /-> ⊢ 0 ≤ |8000 * (t - (↑c / 8000 - 16))| -/ exact abs_nonneg _
  · rify at e; /-> e : ↑(gap c x h) + ↑c = ↑x -/ exact le_abs.2 (.inl (by linarith [p.1]))
  · rify at e; /-> e : ↑(gap c x h) + ↑x + ↑h = ↑c -/ exact le_abs.2 (.inr (by linarith [p.2]))
lemma treel (H : Facts) (p : Space) (k) : ∀ x y z, tree k x y z = 0 → inb x (2^k) (p 0) → inb y (2^k) (p 1) → inb z (2^k) (p 2) → ∑ a ∈ range 36, tv a p ≤ 1000000000 := by
  induction k using Nat.strong_induction_on with | _ k ih =>
  --> ih : ∀ m < k, ∀ (x y z : ℕ), tree m x y z = 0 → inb x (2 ^ m) (p.ofLp 0) → inb y (2 ^ m) (p.ofLp 1) → inb z (2 ^ m) (p.ofLp 2) → ∑ a ∈ range 36, tv a p ≤ 1000000000
  intro x y z e u v w
  --> x y z : ℕ;  e : tree k x y z = 0;  u : inb x (2 ^ k) (p.ofLp 0);  v : inb y (2 ^ k) (p.ofLp 1)
  --> w : inb z (2 ^ k) (p.ofLp 2)
  rw [tree] at e; split_ifs at e with b k0
  --> b : box (2 ^ k) x y z ≤ 1000000000;  e : 0 = 0
  · refine le_trans (sum_le_sum fun a h => tbm H (mem_range.1 h) (Nat.div_le_of_le_mul ?_)) b
    --> a : ℕ;  h : a ∈ range 36
    --> ⊢ gap (XN a 0) x (2 ^ k) ^ 2 + gap (XN a 1) y (2 ^ k) ^ 2 + gap (XN a 2) z (2 ^ k) ^ 2 ≤ 32000 * ⌈2000 * ‖p - pos a‖ ^ 2⌉₊
    have c := Nat.le_ceil (2000*‖p-pos a‖^2)
    --> c : 2000 * ‖p - pos a‖ ^ 2 ≤ ↑⌈2000 * ‖p - pos a‖ ^ 2⌉₊
    have : ‖p-pos a‖^2 = (p 0-X a 0)^2+(p 1-X a 1)^2+(p 2-X a 2)^2 := by simp [nsq,pos]
    rify; /-> ⊢ ↑(gap (XN a 0) x (2 ^ k)) ^ 2 + ↑(gap (XN a 1) y (2 ^ k)) ^ 2 + ↑(gap (XN a 2) z (2 ^ k)) ^ 2 ≤ 32000 * ↑⌈2000 * ‖p - pos a‖ ^ 2⌉₊ -/ linarith [gapl u a 0, gapl v a 1, gapl w a 2]
  --> b : ¬box (2 ^ k) x y z ≤ 1000000000;  k0 : ¬k = 0
  --> e : ∑ a ∈ range 2, ∑ b ∈ range 2, ∑ c ∈ range 2, tree (k - 1) (x + a * 2 ^ (k - 1)) (y + b * 2 ^ (k - 1)) (z + c * 2 ^ (k - 1)) = 0
  have sp {x t} (h : inb x (2^k) t) : ∃ a ∈ range 2, inb (x+a*2^(k-1)) (2^(k-1)) t := by
    rw [show k = k-1+1 by omega, pow_succ] at h; generalize 2^(k-1) = j at h ⊢
    --> j : ℕ;  h : inb x (j * 2) t  ⊢ ∃ a ∈ range 2, inb (x + a * j) j t
    unfold inb at h ⊢; push_cast at h
    --> h : ↑x ≤ 8000 * (t + 16) ∧ 8000 * (t + 16) ≤ ↑x + ↑j * 2
    --> ⊢ ∃ a ∈ range 2, ↑(x + a * j) ≤ 8000 * (t + 16) ∧ 8000 * (t + 16) ≤ ↑(x + a * j) + ↑j
    rcases le_total (8000*(t+16)) (x+j) with c|c
    --> c : 8000 * (t + 16) ≤ ↑x + ↑j
    · exact ⟨0, by simp, by push_cast; /-> ⊢ ↑x + 0 * ↑j ≤ 8000 * (t + 16) ∧ 8000 * (t + 16) ≤ ↑x + 0 * ↑j + ↑j -/ constructor <;> linarith⟩
    --> c : ↑x + ↑j ≤ 8000 * (t + 16)
    · exact ⟨1, by simp, by push_cast; /-> ⊢ ↑x + 1 * ↑j ≤ 8000 * (t + 16) ∧ 8000 * (t + 16) ≤ ↑x + 1 * ↑j + ↑j -/ constructor <;> linarith⟩
  obtain ⟨a,ha,u'⟩ := sp u; obtain ⟨b,hb,v'⟩ := sp v; obtain ⟨c,hc,w'⟩ := sp w
  --> a : ℕ;  ha : a ∈ range 2;  u' : inb (x + a * 2 ^ (k - 1)) (2 ^ (k - 1)) (p.ofLp 0);  b : ℕ
  --> hb : b ∈ range 2;  v' : inb (y + b * 2 ^ (k - 1)) (2 ^ (k - 1)) (p.ofLp 1);  c : ℕ;  hc : c ∈ range 2
  --> w' : inb (z + c * 2 ^ (k - 1)) (2 ^ (k - 1)) (p.ofLp 2)
  exact ih (k-1) (by omega) _ _ _ (sum_eq_zero_iff.1 (sum_eq_zero_iff.1 (sum_eq_zero_iff.1 e a ha) b hb) c hc) u' v' w'
def chi (a : ℕ) (p : Space) := II.indicator (fun x => ch a (ix x)) ‖p-pos a‖
lemma ch0 (a i) : 0 ≤ ch a i := by unfold ch; /-> ⊢ 0 ≤ ↑(tb a (J i)) / 2000000000 -/ positivity
lemma chi0 (a p) : 0 ≤ chi a p := Set.indicator_nonneg (fun _ _ => ch0 _ _) _
lemma XNb : ∀ a < 36, ∀ k < 3, 32000 ≤ XN a k ∧ XN a k ≤ 230000 := by decide +kernel
lemma big {x : ℝ} {n : ℕ} (a : 0 < x) (b : x ≤ 4) (e : n = 32000) : 2000*x^2 ≤ n := by
  rw [e, Nat.cast_ofNat]; clear e; /-> ⊢ 2000 * x ^ 2 ≤ 32000 -/ nlinarith
lemma chis (H : Facts) (p) : ∑ a ∈ range 36, chi a p ≤ 1/2 := by
  by_cases h : ∃ a ∈ range 36, ‖p-pos a‖ ∈ II
  swap
  --> h : ¬∃ a ∈ range 36, ‖p - pos a‖ ∈ II
  · rw [sum_eq_zero fun a k => show chi a p = 0 from Set.indicator_of_notMem (fun q => h ⟨a,k,q⟩) _]; /-> ⊢ 0 ≤ 1 / 2 -/ norm_num
  --> h : ∃ a ∈ range 36, ‖p - pos a‖ ∈ II
  obtain ⟨a,ha,h⟩ := h
  --> a : ℕ;  ha : a ∈ range 36;  h : ‖p - pos a‖ ∈ II
  have b (k : Fin 3) : inb 0 (2^depth) (p k) := by
    have c := abs_le.1 ((PiLp.norm_apply_le (p-pos a) k).trans h.2)
    --> c : -4 ≤ (p - pos a).ofLp k ∧ (p - pos a).ofLp k ≤ 4
    rw [show (p-pos a) k = p k-X a k by fin_cases k <;> simp [pos], X] at c
    --> c : -4 ≤ p.ofLp k - (↑(XN a ↑k) / 8000 - 16) ∧ p.ofLp k - (↑(XN a ↑k) / 8000 - 16) ≤ 4
    have d := XNb a (mem_range.1 ha) k k.2
    --> d : 32000 ≤ XN a ↑k ∧ XN a ↑k ≤ 230000
    rify at d; rw [H.2.1.1, inb]; push_cast; /-> d : 32000 ≤ ↑(XN a ↑k) ∧ ↑(XN a ↑k) ≤ 230000  ⊢ 0 ≤ 8000 * (p.ofLp k + 16) ∧ 8000 * (p.ofLp k + 16) ≤ 0 + 262144 -/ constructor <;> linarith
  have t := treel H p depth 0 0 0 ((H.2.1.2 0 (by omega)).resolve_left (lt_irrefl 0)) (b 0) (b 1) (b 2)
  --> t : ∑ a ∈ range 36, tv a p ≤ 1000000000
  refine (sum_le_sum (g := fun a => (tv a p:ℝ)/2000000000) fun a ha => ?_).trans (by rw [← sum_div]; rify at t; /-> t : ∑ x ∈ range 36, ↑(tv x p) ≤ 1000000000  ⊢ (∑ i ∈ range 36, ↑(tv i p)) / 2000000000 ≤ 1 / 2 -/ linarith)
  --> ha✝ : a✝ ∈ range 36;  h : ‖p - pos a✝‖ ∈ II  ⊢ chi a p ≤ ↑(tv a p) / 2000000000
  unfold chi Set.indicator; split_ifs with h
  swap; /-> h : ‖p - pos a‖ ∉ II  ⊢ 0 ≤ ↑(tv a p) / 2000000000 -/ positivity
  --> h : ‖p - pos a‖ ∈ II  ⊢ (fun x => ch a (ix x)) ‖p - pos a‖ ≤ ↑(tv a p) / 2000000000
  obtain ⟨i,l,k⟩ := ixx h
  --> i : ℕ;  l : i < 60000;  k : ‖p - pos a‖ ∈ Set.Ioc (r i) (r (i + 1))
  simp only [ixe k, ch]; refine div_le_div_of_nonneg_right (Nat.cast_le.2 ?_) (by norm_num)
  --> ⊢ tb a (J i) ≤ tv a p
  rw [tv]
  --> ⊢ tb a (J i) ≤ tb a ⌈2000 * ‖p - pos a‖ ^ 2⌉₊
  refine tbm H (mem_range.1 ha) (Nat.ceil_le.2 ?_)
  --> ⊢ 2000 * ‖p - pos a‖ ^ 2 ≤ ↑(J i)
  by_cases e : i = 59999
  --> e : i = 59999
  · exact big h.1 h.2 ((congrArg J e).trans H.2.2.1.2)
  --> e : ¬i = 59999
  · exact le_trans (mul_le_mul_of_nonneg_left (pow_le_pow_left₀ h.1.le k.2 2) (by norm_num)) (H.2.2.1.1 i (lt_of_le_of_ne (Nat.le_of_lt_succ l) e))
def UA (a : ℕ) (p : Space) := rf (fun x => wf a (ix x) x) (p-pos a)
def mA (a : ℕ) (p : Space) := II.indicator (fun x => m a (ix x)) ‖p-pos a‖
lemma m0 (a i) : 0 ≤ m a i := by unfold m; /-> ⊢ 0 ≤ |md a (i / 20) * ↑(20 - i % 20) + md a (i / 20 + 1) * ↑(i % 20)| / 20 -/ positivity
lemma mA0 (a p) : 0 ≤ mA a p := Set.indicator_nonneg (fun _ _ => m0 _ _) _
lemma UAI (a) : Integrable (UA a) := (rfI (cells _ (wfc a)).1).comp_sub_right _
lemma UAl (H : Facts) {a} (ha : a < 36) {p} (n : p ≠ pos a) {e} (he : e0+mA a p ≤ e) : Z a*(1/‖p-pos a‖)+mA a p ≤ UA a p+∑ k ∈ range 16, q a k*Ph (1/(2*π*e^2)+sq a k) (pos a) p := by
  have x0 := norm_pos_iff.2 (sub_ne_zero.2 n)
  --> x0 : 0 < ‖p - pos a‖
  obtain ⟨e1,hq⟩ := H.2.2.2.1
  --> e1 : 0 < e0;  hq : ∀ a < 36, ∀ k < 16, 0 ≤ q a k ∧ 0 < sq a k
  obtain ⟨q4,m1,-⟩ := H.2.2.2.2.1 a ha
  --> q4 : Q a e0 4 ≤ 0;  m1 : m a 0 * r 1 ≤ 1
  have := mA0 a p
  --> this : 0 ≤ mA a p
  have ep : 0 < e := by linarith
  have A (t) (t0 : 0 ≤ t) (l : t ≤ ‖p-pos a‖) : Z a-‖p-pos a‖*∑ k ∈ range 16, q a k*Ph (1/(2*π*e^2)+sq a k) (pos a) p ≤ Q a (e0+mA a p) t := by
    rw [mul_sum]; refine sub_le_sub_left (sum_le_sum fun k hk => ?_) _
    --> k : ℕ;  hk : k ∈ range 16
    --> ⊢ q a k * erf (t / √(1 / (2 * π * (e0 + mA a p) ^ 2) + sq a k)) ≤ ‖p - pos a‖ * (q a k * …)
    obtain ⟨u,v⟩ := hq a ha k (mem_range.1 hk)
    --> u : 0 ≤ q a k;  v : 0 < sq a k
    rw [mul_left_comm, Phe (by positivity)]; /-> ⊢ … ≤ q a k * erf (‖p - pos a‖ / √(1 / (2 * π * e ^ 2) + sq a k)) -/ exact mul_le_mul_of_nonneg_left (erfm (by positivity) (by gcongr)) u
  have B : 0 ≤ ∑ k ∈ range 16, q a k*Ph (1/(2*π*e^2)+sq a k) (pos a) p := sum_nonneg fun k hk => mul_nonneg (hq a ha k (mem_range.1 hk)).1 (Ph0 ..)
  generalize ∑ k ∈ range 16, q a k*Ph (1/(2*π*e^2)+sq a k) (pos a) p = V at *
  --> V : ℝ;  A : ∀ (t : ℝ), 0 ≤ t → t ≤ ‖p - pos a‖ → Z a - ‖p - pos a‖ * V ≤ Q a (e0 + mA a p) t
  --> B : 0 ≤ V  ⊢ Z a * (1 / ‖p - pos a‖) + mA a p ≤ UA a p + V
  simp only [UA,rf,mA] at A ⊢; generalize ‖p-pos a‖ = x at *
  --> x : ℝ;  x0 : 0 < x
  --> A : ∀ (t : ℝ), 0 ≤ t → t ≤ x → Z a - x * V ≤ Q a (e0 + II.indicator (fun x => m a (ix x)) x) t
  --> ⊢ Z a * (1 / x) + II.indicator (fun x => m a (ix x)) x ≤ II.indicator (fun x => wf a (ix x) x) x / x ^ 2 + V
  by_cases h : x ∈ II
  --> h : x ∈ II
  · obtain ⟨i,_,k⟩ := ixx h
    --> i : ℕ;  left✝ : i < 60000;  k : x ∈ Set.Ioc (r i) (r (i + 1))
    simp only [Set.indicator_of_mem h, ixe k] at A ⊢
    --> A : ∀ (t : ℝ), 0 ≤ t → t ≤ x → Z a - x * V ≤ Q a (e0 + m a i) t
    --> ⊢ Z a * (1 / x) + m a i ≤ wf a i x / x ^ 2 + V
    suffices (Z a-x*V)*x+m a i*x^2 ≤ wf a i x by field_simp; /-> this : (Z a - x * V) * x + m a i * x ^ 2 ≤ wf a i x  ⊢ x * (Z a + x * m a i) ≤ wf a i x + x ^ 2 * V -/ linarith
    unfold wf; split_ifs with i0
    --> i0 : i = 0  ⊢ (Z a - x * V) * x + m a i * x ^ 2 ≤ (Z a + 1) * x
    · subst i0
      --> left✝ : 0 < 60000;  k : x ∈ Set.Ioc (r 0) (r (0 + 1))
      --> A : ∀ (t : ℝ), 0 ≤ t → t ≤ x → Z a - x * V ≤ Q a (e0 + m a 0) t
      --> ⊢ (Z a - x * V) * x + m a 0 * x ^ 2 ≤ (Z a + 1) * x
      have : m a 0*x ≤ 1 := (mul_le_mul_of_nonneg_left k.2 (m0 _ _)).trans m1
      nlinarith [mul_nonneg B (sq_nonneg x)]
    --> i0 : ¬i = 0  ⊢ (Z a - x * V) * x + m a i * x ^ 2 ≤ w a i
    refine add_le_add ((mul_le_mul_of_nonneg_right (A _ (rn i) k.1.le) x0.le).trans ?_) (mul_le_mul_of_nonneg_left (pow_le_pow_left₀ x0.le k.2 2) (m0 _ _))
    --> ⊢ Q a (e0 + m a i) (r i) * x ≤ max (Q a (e0 + m a i) (r i) * r i) (Q a (e0 + m a i) (r i) * r (i + 1))
    rcases le_total 0 (Q a (e0+m a i) (r i)) with c|c
    --> c : 0 ≤ Q a (e0 + m a i) (r i)
    · exact le_max_of_le_right (mul_le_mul_of_nonneg_left k.2 c)
    --> c : Q a (e0 + m a i) (r i) ≤ 0
    · exact le_max_of_le_left (mul_le_mul_of_nonpos_left k.1.le c)
  --> h : x ∉ II
  · simp only [Set.indicator_of_notMem h, add_zero, zero_div, zero_add] at A ⊢
    --> A : ∀ (t : ℝ), 0 ≤ t → t ≤ x → Z a - x * V ≤ Q a e0 t  ⊢ Z a * (1 / x) ≤ V
    rw [mul_one_div, div_le_iff₀ x0]; /-> ⊢ Z a ≤ V * x -/ linarith [A 4 (by norm_num) (le_of_not_ge fun k => h ⟨x0,k⟩)]
lemma FI (a l k) : IntegrableOn (fun x => F a l k (ix x)) II := (cells (fun i _ => F a l k i) fun _ => continuous_const).1
def OB (a : ℕ) (b : Fin 4) (k : ℕ) (p : Space) := orb (fun x => F a (lo b) k (ix x)) b (p-pos a)
lemma OBn (a b k) : MemLp (OB a b k) 2 ∧ ∫ x, OB a b k x^2 ≤ cost a (lo b) k := by
  have r1 : 0 < r 1 := r0 ▸ rm zero_lt_one
  have c (i) : Continuous fun x => (F a (lo b) k i/max x (r 1))^2 := (continuous_const.div (by fun_prop) fun x => (lt_max_of_lt_right r1).ne').pow 2
  have C := cells _ c
  --> C : IntegrableOn (fun x => (F a (lo b) k (ix x) / max x (r 1)) ^ 2) II volume ∧ ∫ (x : ℝ) in II, (F a (lo b) k (ix x) / max x (r 1)) ^ 2 = ∑ i ∈ range 60000, ∫ (x : ℝ) in r i..r (i + 1), (F a (lo b) k i / max x (r 1)) ^ 2
  have e : Set.EqOn (fun x => (F a (lo b) k (ix x)/max x (r 1))^2) (fun x => (F a (lo b) k (ix x)/x)^2) II := fun x h => by
    --> x : ℝ;  h : x ∈ II
    --> ⊢ (fun x => (F a (lo b) k (ix x) / max x (r 1)) ^ 2) x = (fun x => (F a (lo b) k (ix x) / x) ^ 2) x
    obtain ⟨i,_,h⟩ := ixx h
    --> i : ℕ;  left✝ : i < 60000;  h : x ∈ Set.Ioc (r i) (r (i + 1))
    simp only [ixe h]; by_cases z : i = 0
    --> z : i = 0  ⊢ (F a (lo b) k i / max x (r 1)) ^ 2 = (F a (lo b) k i / x) ^ 2
    · simp [F,z]
    --> z : ¬i = 0  ⊢ (F a (lo b) k i / max x (r 1)) ^ 2 = (F a (lo b) k i / x) ^ 2
    · rw [max_eq_left ((rm.monotone (by omega)).trans h.1.le)]
  have N := orbN (C.1.congr_fun e measurableSet_Ioc) b
  --> N : Has (fun x => orb (fun r => F a (lo b) k (ix r)) b x ^ 2) (∫ (r : ℝ) in II, (F a (lo b) k (ix r) / r) ^ 2)
  have I := (orbH (FI a (lo b) k) b (continuous_const (y := 1))).1
  --> I : Integrable (fun x => orb (fun x => F a (lo b) k (ix x)) b x * 1) volume
  simp only [mul_one] at I
  --> I : Integrable (fun x => orb (fun x => F a (lo b) k (ix x)) b x) volume
  refine ⟨(memLp_two_iff_integrable_sq (I.comp_sub_right (pos a)).1).2 (N.1.comp_sub_right (pos a)), ((integral_sub_right_eq_self _ (pos a)).trans N.2).trans_le ?_⟩
  --> ⊢ ∫ (r : ℝ) in II, (F a (lo b) k (ix r) / r) ^ 2 ≤ cost a (lo b) k
  rw [← setIntegral_congr_fun measurableSet_Ioc e, C.2, show 60000 = 59999+1 from rfl, cost]
  --> ⊢ ∑ i ∈ range (59999 + 1), ∫ (x : ℝ) in r i..r (i + 1), (F a (lo b) k i / max x (r 1)) ^ 2 ≤ ∑ i ∈ range 59999, hh (i + 1) * (F a (lo b) k (i + 1) / r (i + 1)) ^ 2
  generalize 59999 = n
  --> n : ℕ  ⊢ ∑ i ∈ range (n + 1), … ≤ ∑ i ∈ range n, …
  rw [sum_range_succ']; refine add_le_of_le_of_nonpos (sum_le_sum fun i _ => ?_) (by simp [F])
  --> i : ℕ;  x✝ : i ∈ range n
  --> ⊢ ∫ (x : ℝ) in r (i + 1)..r (i + 1 + 1), (F a (lo b) k (i + 1) / max x (r 1)) ^ 2 ≤ …
  have : 0 < r (i+1) := r0 ▸ rm i.succ_pos
  refine (intervalIntegral.integral_mono_on (rm.monotone (by omega)) ((c _).intervalIntegrable _ _) (intervalIntegrable_const (c := (F a (lo b) k (i+1)/r (i+1))^2)) fun x h => ?_).trans_eq (by simp [hh])
  --> x : ℝ;  h : x ∈ Set.Icc (r (i + 1)) (r (i + 1 + 1))
  --> ⊢ (F a (lo b) k (i + 1) / max x (r 1)) ^ 2 ≤ (F a (lo b) k (i + 1) / r (i + 1)) ^ 2
  rw [div_pow, div_pow]; gcongr; /-> ⊢ r (i + 1) ≤ max x (r 1) -/ exact le_max_of_le_left h.1
lemma UI {g : Space → ℝ} (c : Continuous g) (s : HasCompactSupport g) (a) : Integrable fun x => UA a x*g x^2 := by
  obtain ⟨C,b⟩ := (c.mul c).bounded_above_of_compact_support s.mul_right
  --> C : ℝ;  b : ∀ (x : Space), ‖(g * g) x‖ ≤ C
  simpa only [pow_two, Pi.mul_apply] using (UAI a).mul_bdd (c.mul c).aestronglyMeasurable (.of_forall b)
lemma oneb (H : Facts) (f : Space → ℝ) (c : ContDiff ℝ 1 f) (s : HasCompactSupport f) : 0 ≤ (∫ x, 1/2*gr f x-(∑ a ∈ range 36, UA a x)*f x^2)+∑ a ∈ range 36, ∑ b, ∑ k ∈ range (K a (lo b)), (∫ x, OB a b k x*f x)^2 := by
  have c1 := c.continuous_fderiv one_ne_zero
  --> c1 : Continuous (fderiv ℝ f)
  have G : Integrable (gr f) := integrable_finset_sum _ fun k _ => (Continuous.memLp_of_hasCompactSupport (by fun_prop) (s.fderiv_apply ℝ _)).integrable_sq
  have ic (a) := (cells (fun i _ => ch a i) fun _ => continuous_const).1
  --> ic : ∀ (a : ℕ), IntegrableOn (fun x => ch a (ix x)) II volume
  have I (a) (h : a ∈ range 36) : Integrable fun x => chi a x*gr f x-UA a x*f x^2 := by
    refine (G.bdd_mul (c := 1/2) ?_ (.of_forall fun x => ?_)).sub (UI c.continuous s a)
    --> ⊢ AEStronglyMeasurable (chi a) volume
    · exact ((polH (g := fun x => II.indicator (fun x => ch a (ix x)) ‖x‖) (ic a) (fun p => p.1^2) (by fun_prop) fun r p o => by rw [nro p, mul_comm]).1.comp_sub_right (pos a)).1
    --> x : Space  ⊢ ‖chi a x‖ ≤ 1 / 2
    · rw [norm_of_nonneg (chi0 _ _)]; /-> ⊢ chi a x ≤ 1 / 2 -/ exact (single_le_sum (fun a _ => chi0 a x) h).trans (chis H x)
  have A (a) (h : a ∈ range 36) : 0 ≤ (∫ x, chi a x*gr f x-UA a x*f x^2)+∑ b, ∑ k ∈ range (K a (lo b)), (∫ x, OB a b k x*f x)^2 := by
    have ha := mem_range.1 h
    --> ha : a < 36
    have := atom (K := K a) (F := fun l k x => F a l k (ix x)) (f := fun x => f (x+pos a)) (cells _ (pfc a)).1 (ic a) (cells _ (wfc a)).1 (FI a) (fun l => rad H ha)
      (by rw [H.2.2.2.2.2.2.2.2.2.2.2.1 a ha]; simp [F]) (fun _ => ch0 _ _) (fun x h => by
        --> x : ℝ;  h : x ∈ II  ⊢ pf a (ix x) x ≤ ch a (ix x) * x ^ 2
        obtain ⟨i,_,h⟩ := ixx h
        --> i : ℕ;  left✝ : i < 60000;  h : x ∈ Set.Ioc (r i) (r (i + 1))
        simp only [ixe h, pf]; split_ifs with z
        --> z : i = 0  ⊢ ch a 0 * x ^ 2 ≤ ch a i * x ^ 2
        · rw [z]
        --> z : ¬i = 0  ⊢ ch a i * r i ^ 2 ≤ ch a i * x ^ 2
        · exact mul_le_mul_of_nonneg_left (pow_le_pow_left₀ (rn i) h.1.le 2) (ch0 _ _)) (by fun_prop) ((I a h).comp_add_right (pos a))
      (fun x => by simp only [chi, UA, add_sub_cancel_right, gr, fderiv_comp_add_right, le_refl])
    --> this : 0 ≤ (∫ (x : Space), chi a (x + pos a) * gr f (x + pos a) - UA a (x + pos a) * f (x + pos a) ^ 2) + ∑ a_1, ∑ k ∈ range (K a (lo a_1)), (∫ (x : Space), orb (fun x => F a (lo a_1) k (ix x)) a_1 x * f (x + pos a)) ^ 2
    refine this.trans_eq (congrArg₂ _ (integral_add_right_eq_self (fun x => chi a x*gr f x-UA a x*f x^2) _) ?_)
    --> ⊢ ∑ a_1, ∑ k ∈ range (K a (lo a_1)), (∫ (x : Space), orb (fun x => F a (lo a_1) k (ix x)) a_1 x * f (x + pos a)) ^ 2 = …
    sc b hb; sc k hk; rw [← integral_add_right_eq_self (fun x => OB a b k x*f x) (pos a)]; /-> b : Fin 4;  hb : b ∈ univ;  k : ℕ;  hk : k ∈ range (K a (lo b))  ⊢ (∫ (x : Space), orb (fun x => F a (lo b) k (ix x)) b x * f (x + pos a)) ^ 2 = (∫ (x : Space), OB a b k (x + pos a) * f (x + pos a) ∂volume) ^ 2 -/ simp only [OB, add_sub_cancel_right]
  refine (sum_nonneg A).trans ?_
  --> ⊢ ∑ i ∈ range 36, ((∫ (x : Space), chi i x * gr f x - UA i x * f x ^ 2) + ∑ b, ∑ k ∈ range (K i (lo b)), (∫ (x : Space), OB i b k x * f x) ^ 2) ≤ …
  rw [sum_add_distrib]; simp only [sum_mul]
  --> ⊢ (∑ x ∈ range 36, ∫ (x_1 : Space), chi x x_1 * gr f x_1 - UA x x_1 * f x_1 ^ 2) + ∑ x ∈ range 36, ∑ b, ∑ k ∈ range (K x (lo b)), (∫ (x_1 : Space), OB x b k x_1 * f x_1) ^ 2 ≤ (∫ (x : Space), 1 / 2 * gr f x - ∑ i ∈ range 36, UA i x * f x ^ 2) + ∑ x ∈ range 36, ∑ b, ∑ k ∈ range (K x (lo b)), (∫ (x_1 : Space), OB x b k x_1 * f x_1) ^ 2
  refine add_le_add ((Has.sum _ fun a h => .of (I a h)).le (.of ((G.const_mul _).sub (integrable_finset_sum _ fun a _ => UI c.continuous s a))) (.of_forall fun x => ?_)) le_rfl
  --> x : Space
  --> ⊢ ∑ i ∈ range 36, (chi i x * gr f x - UA i x * f x ^ 2) ≤ 1 / 2 * gr f x - ∑ i ∈ range 36, UA i x * f x ^ 2
  rw [sum_sub_distrib, ← sum_mul]
  --> ⊢ (∑ i ∈ range 36, chi i x) * gr f x - ∑ x_1 ∈ range 36, UA x_1 x * f x ^ 2 ≤ …
  exact sub_le_sub_right (mul_le_mul_of_nonneg_right (chis H x) (by unfold gr; positivity)) _
lemma lower (H : Facts) (ψ) (h : (molecule 148 74 nuclei).IsState ψ) : En-DD/2-148*e0-2*CC ≤ (molecule 148 74 nuclei).energy ψ := by
  obtain ⟨c,s,P,N⟩ := h
  --> c : ContDiff ℝ (↑⊤) ψ;  s : HasCompactSupport ψ;  P : (molecule 148 74 nuclei).Allowed ψ
  --> N : ∫ (x : Fin 148 → Space), ψ x ^ 2 = 1
  have c0 := c.continuous
  --> c0 : Continuous ψ
  have IU := gdom1 c0 s (U := fun x => ∑ a ∈ range 36, UA a x) ((integrable_finset_sum _ fun a _ => UAI a).bdd_mul (c := 1/√(π*1)^3) (gaC 1 0).continuous.aestronglyMeasurable (.of_forall fun x => by rw [norm_of_nonneg (ga0 ..), ga]; gcongr; /-> x : Space  ⊢ rexp (-‖x - 0‖ ^ 2 / 1) ≤ 1 -/ simp))
  --> IU : ∀ (i : Fin 148), Integrable (fun x => (∑ a ∈ range 36, UA a (x i)) * ψ x ^ 2) volume
  obtain ⟨v,hv,l⟩ := fermi (n := 147) (c.of_le (by simp)) s N P ((range 36).sigma fun a => univ.sigma fun b : Fin 4 => range (K a (lo b))) (fun k => OB k.1 k.2.1 k.2.2) (fun _ => (OBn ..).1) (fun x => ∑ a ∈ range 36, UA a x) IU (by simpa only [sum_sigma, gr] using oneb H)
  --> v : ℝ;  hv : Has (fun x => kinetic (fun x => 1) ψ x - (∑ i, ∑ a ∈ range 36, UA a (x i)) * ψ x ^ 2) v
  --> l : 0 ≤ v + 2 * ∑ k ∈ (range 36).sigma fun a => univ.sigma fun b => range (K a (lo b)), ∫ (x : Space), OB k.fst k.snd.fst k.snd.snd x ^ 2
  simp only [sum_sigma] at l
  --> l : 0 ≤ v + 2 * ∑ x ∈ range 36, ∑ x_1, ∑ x_2 ∈ range (K x (lo x_1)), ∫ (x_3 : Space), OB x x_1 x_2 x_3 ^ 2
  have C : ∑ a ∈ range 36, ∑ b, ∑ k ∈ range (K a (lo b)), ∫ x, OB a b k x^2 ≤ CC := sum_le_sum fun a _ => (sum_le_sum fun b _ => sum_le_sum fun k _ => (OBn a b k).2).trans_eq (by simp [Fin.sum_univ_four, lo]; /-> a : ℕ;  x✝ : a ∈ range 36  ⊢ ∑ x ∈ range (K a 0), cost a 0 x + ∑ x ∈ range (K a 1), cost a 1 x + ∑ x ∈ range (K a 1), cost a 1 x + ∑ x ∈ range (K a 1), cost a 1 x = ∑ x ∈ range (K a 0), cost a 0 x + 3 * ∑ x ∈ range (K a 1), cost a 1 x -/ ring)
  have IZ := gdom1 c0 s (U := fun x => ∑ a ∈ range 36, Z a*(1/‖x-pos a‖)) ((Has.sum (range 36) fun a _ => (gav one_pos 0 (pos a)).mul (Z a)).cg (fun x => by rw [mul_sum]; sc a h; ring) rfl).1
  --> IZ : ∀ (i : Fin 148), Integrable (fun x => (∑ a ∈ range 36, Z a * (1 / ‖x i - pos a‖)) * ψ x ^ 2) volume
  have hN : Has (fun x => ψ x^2) 1 := ⟨(cI c0 s).integrable_sq,N⟩
  have I : Integrable fun x => kinetic (fun _ => 1) ψ x+(molecule 148 74 nuclei).potential x*ψ x^2 :=
    (((((hv.add (Has.sum univ fun i _ => .of (IU i))).sub (Has.sum univ fun i _ => .of (IZ i))).add (hN.mul En)).add ((Has.sum univ fun i _ => Has.sum univ fun j _ => .of (gdom2 (n := 146) c0 s i j)).mul (1/2))).cg (fun x => by simp only [pot, ← sum_mul]; ring) rfl).1
  --> I : Integrable (fun x => kinetic (fun x => 1) ψ x + (molecule 148 74 nuclei).potential x * ψ x ^ 2) volume
  refine le_trans (by linarith) ((hv.add (hN.mul (En-DD/2-148*e0))).le (.of I) ?_)
  --> ⊢ ∀ᵐ (x : Fin (147 + 1) → Space), kinetic (fun x => 1) ψ x - (∑ i, ∑ a ∈ range 36, UA a (x i)) * ψ x ^ 2 + (En - DD / 2 - 148 * e0) * ψ x ^ 2 ≤ kinetic (molecule 148 74 nuclei).mass ψ x + (molecule 148 74 nuclei).potential x * ψ x ^ 2
  have ne : ∀ᵐ x : Cf 148, ∀ i a, x i ≠ pos a := ae_all_iff.2 fun i => ae_all_iff.2 fun a => Measure.ae_eval_ne _ i _
  filter_upwards [aeinj (n := 147), ne] with x inj ne
  --> x : Fin (147 + 1) → Space;  inj : Function.Injective x;  ne : ∀ (i : Fin 148) (a : ℕ), x i ≠ pos a
  let e i := e0+∑ a ∈ range 36, mA a (x i)
  have o := onsager (ι := Fin 36 × Fin 16) (fun k => q k.1 k.2) (fun k => sq k.1 k.2) (fun k => pos k.1) (fun k => (H.2.2.2.1.2 _ k.1.2 _ k.2.2).2) x inj e fun i => add_pos_of_pos_of_nonneg H.2.2.2.1.1 (sum_nonneg fun _ _ => mA0 ..)
  --> o : ∑ i, (∑ k, q ↑k.1 ↑k.2 * Ph (1 / (2 * π * e i ^ 2) + sq ↑k.1 ↑k.2) (pos ↑k.1) (x i) - e i) - (∑ i, ∑ j, q ↑i.1 ↑i.2 * q ↑j.1 ↑j.2 * Ph (sq ↑i.1 ↑i.2 + sq ↑j.1 ↑j.2) (pos ↑i.1) (pos ↑j.1)) / 2 ≤ ∑ i, ∑ j < i, 1 / ‖x i - x j‖
  have d : ∑ i : Fin 36 × Fin 16, ∑ j : Fin 36 × Fin 16, q i.1 i.2*q j.1 j.2*Ph (sq i.1 i.2+sq j.1 j.2) (pos i.1) (pos j.1) = DD := by
    simp only [DD, sum_range, Fintype.sum_prod_type]; sc a h; sc k h; sc b h; sc j h
    --> a : Fin 36;  h✝² : a ∈ univ;  k : Fin 16;  h✝¹ : k ∈ univ;  b : Fin 36;  h✝ : b ∈ univ;  j : Fin 16
    --> h : j ∈ univ
    --> ⊢ q ↑a ↑k * q ↑b ↑j * Ph (sq ↑a ↑k + sq ↑b ↑j) (pos ↑a) (pos ↑b) = q ↑a ↑k * q ↑b ↑j * ph (sq ↑a ↑k + sq ↑b ↑j) (RR ↑b ↑a)
    rw [Phn (add_pos (H.2.2.2.1.2 _ a.2 _ k.2).2 (H.2.2.2.1.2 _ b.2 _ j.2).2), RRe]
  have u (i) (_ : i ∈ univ) : (∑ a ∈ range 36, Z a*(1/‖x i-pos a‖))-(∑ a ∈ range 36, UA a (x i))-e0 ≤ ∑ k : Fin 36 × Fin 16, q k.1 k.2*Ph (1/(2*π*e i^2)+sq k.1 k.2) (pos k.1) (x i)-e i := by
    have := sum_le_sum fun a (h : a ∈ range 36) => UAl H (mem_range.1 h) (ne i a) (e := e i) (add_le_add le_rfl (single_le_sum (fun a _ => mA0 a (x i)) h))
    --> this : ∑ i_1 ∈ range 36, (Z i_1 * (1 / ‖x i - pos i_1‖) + mA i_1 (x i)) ≤ ∑ i_1 ∈ range 36, (UA i_1 (x i) + ∑ k ∈ range 16, q i_1 k * Ph (1 / (2 * π * e i ^ 2) + sq i_1 k) (pos i_1) (x i))
    have z : e i = e0+∑ a ∈ range 36, mA a (x i) := rfl
    simp only [sum_add_distrib, sum_range, Fintype.sum_prod_type] at this z ⊢; /-> this : ∑ i_1, Z ↑i_1 * (1 / ‖x i - pos ↑i_1‖) + ∑ i_1, mA (↑i_1) (x i) ≤ ∑ i_1, UA (↑i_1) (x i) + ∑ i_1, ∑ i_2, q ↑i_1 ↑i_2 * Ph (1 / (2 * π * e i ^ 2) + sq ↑i_1 ↑i_2) (pos ↑i_1) (x i);  z : e i = e0 + ∑ i_1, mA (↑i_1) (x i)  ⊢ ∑ i_1, Z ↑i_1 * (1 / ‖x i - pos ↑i_1‖) - ∑ i_1, UA (↑i_1) (x i) - e0 ≤ ∑ x_1, ∑ x_2, q ↑x_1 ↑x_2 * Ph (1 / (2 * π * e i ^ 2) + sq ↑x_1 ↑x_2) (pos ↑x_1) (x i) - e i -/ linarith
  have u := sum_le_sum u
  --> u : ∑ i, (… - e0) ≤ ∑ i, (… - e i)
  rw [sum_sub_distrib, sum_sub_distrib, sum_const, card_univ, Fintype.card_fin, nsmul_eq_mul] at u
  --> u : ∑ x_1, ∑ a ∈ range 36, Z a * (1 / ‖x x_1 - pos a‖) - ∑ x_1, ∑ a ∈ range 36, UA a (x x_1) - ↑(147 + 1) * e0 ≤ …
  rw [d, half] at o
  --> o : … - DD / 2 ≤ 1 / 2 * ∑ i, ∑ j, 1 / ‖x j - x i‖
  have : En-DD/2-148*e0-∑ i, ∑ a ∈ range 36, UA a (x i) ≤ (molecule 148 74 nuclei).potential x := by rw [pot]; push_cast at u; /-> u : … - 148 * e0 ≤ …  ⊢ … ≤ 1 / 2 * ∑ i, ∑ j, 1 / ‖x j - x i‖ - ∑ i, ∑ a ∈ range 36, Z a * (1 / ‖x i - pos a‖) + En -/ linarith
  have al {k u a p z : ℝ} (h : a-u ≤ p) : k-u*z^2+a*z^2 ≤ k+p*z^2 := by linarith [mul_le_mul_of_nonneg_right h (sq_nonneg z)]
  exact al this
end Numerics
namespace Numerics
def ce (a : ℕ) : Space := !₂[cen a 0, cen a 1, cen a 2]
def pc (a b : ℕ) : Space := !₂[cp a b 0, cp a b 1, cp a b 2]
def bf (a : ℕ) := ga (s a) (ce a)
def mo (i : ℕ) (x : Space) := ∑ a ∈ range nb, O i a*bf a x
lemma d2e (a b) : d2 a b = ‖ce b-ce a‖^2 := by simp [d2,nsq,ce,sum_range_succ]
lemma Se (a b) : S a b = ga (s a+s b) (ce a) (ce b) := by rw [S,ga,d2e]
lemma Ss (a b) : S a b = S b a := by rw [Se,Se,gas,add_comm]
lemma s0 (H : Facts) {a} (h : a ∈ range nb) : 0 < s a := H.2.2.2.2.2.2.2.1 a (mem_range.1 h)
lemma sp0 (H : Facts) {a b} (h : a ∈ range nb) (k : b ∈ range nb) : 0 < sp a b := by have := s0 H h; have := s0 H k; unfold sp; /-> this✝ : 0 < s a;  this : 0 < s b  ⊢ 0 < s a * s b / (s a + s b) -/ positivity
def bi (i j : ℕ) (v : ℕ → ℕ → ℝ) := ∑ a ∈ range nb, ∑ b ∈ range nb, O i a*O j b*v a b
lemma biH {α : Type} [MeasureSpace α] (i j) {f : ℕ → ℕ → α → ℝ} {v : ℕ → ℕ → ℝ} (h : ∀ a ∈ range nb, ∀ b ∈ range nb, Has (f a b) (v a b)) : Has (fun x => bi i j fun a b => f a b x) (bi i j v) := Has.sum _ fun a p => Has.sum _ fun b q => (h a p b q).mul _
lemma mom' (H : Facts) (i j x) (t : ℝ) : mo i x*mo j x*t = bi i j fun a b => S a b*(ga (sp a b) (pc a b) x*t) := by
  rw [mo,mo,sum_mul_sum,sum_mul]; sc a p; rw [sum_mul]; sc b q
  --> a : ℕ;  p : a ∈ range nb;  b : ℕ;  q : b ∈ range nb
  --> ⊢ O i a * bf a x * (O j b * bf b x) * t = O i a * O j b * (fun a b => S a b * (ga (sp a b) (pc a b) x * t)) a b
  have : pc a b = mid (s a) (s b) (ce a) (ce b) := by ext k; /-> k : Fin 3  ⊢ (pc a b).ofLp k = (mid (s a) (s b) (ce a) (ce b)).ofLp k -/ fin_cases k <;> simp [pc,mid,ce,cp] <;> ring
  simp only [this,Se,sp,bf]; /-> ⊢ O i a * ga (s a) (ce a) x * (O j b * ga (s b) (ce b) x) * t = O i a * O j b * (ga (s a + s b) (ce a) (ce b) * (ga (s a * s b / (s a + s b)) (mid (s a) (s b) (ce a) (ce b)) x * t)) -/ linear_combination O i a*O j b*t*gam (s0 H p) (s0 H q) (ce a) (ce b) x
lemma biD (v) : ∑ i ∈ range 74, bi i i v = ∑ a ∈ range nb, ∑ b ∈ range nb, D a b*v a b := by
  simp only [bi,D,sum_mul,sum_comm (s := range 74) (t := range nb)]
lemma Ms (i j) : M i j = M j i := by simp only [M,SC,mul_sum]; rw [sum_comm]; sc a p; sc b q; rw [Ss]; /-> a : ℕ;  p : a ∈ range nb;  b : ℕ;  q : b ∈ range nb  ⊢ C i b * (S a b * C j a) = C j a * (S a b * C i b) -/ ring
lemma gs (H : Facts) {i j} (hi : i < 74) (hj : j < 74) : bi i j S = if i = j then 1 else 0 := by
  have np := H.2.2.2.2.2.2.2.2.1
  --> np : ∀ i < 74, 0 < nr i
  let u i j := ∑ b ∈ range 74, M i b*T j b
  let B i j := ∑ a ∈ range 74, T i a*u a j
  have sy (i j) : B i j = B j i := by simp only [B,u,mul_sum]; rw [sum_comm]; sc a p; sc b q; rw [Ms]; /-> a : ℕ;  p : a ∈ range 74;  b : ℕ;  q : b ∈ range 74  ⊢ T i b * (M a b * T j a) = T j a * (M a b * T i b) -/ ring
  have t (i a) : T i a = dl a i-∑ j ∈ range i, u i j/nr j*T j a := by rw [T]; /-> ⊢ dl a i - ∑ j ∈ range i, ((∑ b ∈ range 74, M i b * T j b) / ∑ b ∈ range 74, M j b * T j b) * T j a = … -/ rfl
  have r (i k) (h : i < 74) : B i k = u i k-∑ j ∈ range i, u i j/nr j*B j k := by
    simp only [B,t i,sub_mul,sum_sub_distrib,sum_mul,mul_sum,mul_assoc]; rw [sum_comm]; /-> ⊢ ∑ x ∈ range 74, dl x i * u x k - ∑ y ∈ range i, ∑ x ∈ range 74, u i y / nr y * (T y x * u x k) = u i k - ∑ x ∈ range i, ∑ i_1 ∈ range 74, u i x / nr x * (T x i_1 * u i_1 k) -/ simp [dl,h]
  have A (n) : n ≤ 74 → ∀ i < n, ∀ j < n, B i j = if i = j then nr i else 0 := by
    induction n with
    --> ⊢ 0 ≤ 74 → ∀ i < 0, ∀ j < 0, B i j = if i = j then nr i else 0
    | zero => simp
    | succ n ih =>
      --> ih : n ≤ 74 → ∀ i < n, ∀ j < n, B i j = if i = j then nr i else 0
      --> ⊢ n + 1 ≤ 74 → ∀ i < n + 1, ∀ j < n + 1, B i j = if i = j then nr i else 0
      intro h; have ih := ih (by omega)
      --> h : n + 1 ≤ 74;  ih : ∀ i < n, ∀ j < n, B i j = if i = j then nr i else 0
      have z (k) (p : k < n) : B n k = 0 := by
        rw [r n k h, sum_congr rfl fun j q => by rw [ih j (mem_range.1 q) k p]]
        --> ⊢ (u n k - ∑ j ∈ range n, u n j / nr j * if j = k then nr j else 0) = 0
        simp [p,(np k (by omega)).ne']
      have d : B n n = nr n := by rw [r n n h, sum_eq_zero fun j q => by rw [sy, z j (mem_range.1 q), mul_zero], sub_zero]; /-> ⊢ u n n = nr n -/ rfl
      intro i p j q
      --> hi : i✝ < 74;  hj : j✝ < 74;  p : i < n + 1;  q : j < n + 1
      rcases Nat.lt_succ_iff_lt_or_eq.1 p with p|p <;> rcases Nat.lt_succ_iff_lt_or_eq.1 q with q|q
      --> p : i < n;  q : j < n
      · exact ih i p j q
      --> p : i < n;  q : j = n
      · rw [q,sy,z i p,if_neg p.ne]
      --> p : i = n;  q : j < n
      · rw [p,z j q,if_neg q.ne']
      --> p : i = n;  q : j = n
      · simp [p,q,d]
  have e : bi i j S = B i j/(√(nr i)*√(nr j)) := by
    simp only [bi,O,div_mul_div_comm,sum_mul_sum]
    --> ⊢ ∑ x ∈ range nb, ∑ x_1 ∈ range nb, (∑ i_1 ∈ range 74, ∑ j_1 ∈ range 74, T i i_1 * C i_1 x * (T j j_1 * C j_1 x_1)) / (√(nr i) * √(nr j)) * S x x_1 = B i j / (√(nr i) * √(nr j))
    simp only [B,u,M,SC,mul_sum,sum_mul,sum_div,sum_comm (s := range 74) (t := range nb)]
    --> ⊢ ∑ x ∈ range nb, ∑ x_1 ∈ range nb, ∑ x_2 ∈ range 74, ∑ i_1 ∈ range 74, T i x_2 * C x_2 x * (T j i_1 * C i_1 x_1) / (√(nr i) * √(nr j)) * S x x_1 = ∑ x ∈ range nb, ∑ x_1 ∈ range nb, ∑ x_2 ∈ range 74, ∑ i_1 ∈ range 74, T i x_2 * (C x_2 x * (S x x_1 * C i_1 x_1) * T j i_1) / (√(nr i) * √(nr j))
    sc a p; sc b p; sc c p; sc d p; /-> a : ℕ;  p✝² : a ∈ range nb;  b : ℕ;  p✝¹ : b ∈ range nb;  c : ℕ;  p✝ : c ∈ range 74;  d : ℕ;  p : d ∈ range 74  ⊢ T i c * C c a * (T j d * C d b) / (√(nr i) * √(nr j)) * S a b = T i c * (C c a * (S a b * C d b) * T j d) / (√(nr i) * √(nr j)) -/ ring
  rw [e,A 74 le_rfl i hi j hj]; split_ifs with h
  --> h : i = j  ⊢ nr i / (√(nr i) * √(nr j)) = 1
  · rw [h,mul_self_sqrt (np j hj).le,div_self (np j hj).ne']
  --> h : ¬i = j  ⊢ 0 / (√(nr i) * √(nr j)) = 0
  · simp
def er (a b c d : ℕ) := S a b*S c d*Ph (sp a b+sp c d) (pc a b) (pc c d)
lemma er1 (a b c d) : er a b c d = er c d a b := by rw [er,er,Phs,add_comm]; /-> ⊢ S a b * S c d * Ph (sp c d + sp a b) (pc c d) (pc a b) = S c d * S a b * Ph (sp c d + sp a b) (pc c d) (pc a b) -/ ring
lemma er2 (a b c d) : er a b c d = er a b d c := by
  rw [er,er,Ss c d,show sp c d = sp d c by unfold sp; ring,show pc c d = pc d c by simp only [pc,cp,add_comm]]
def ER (i j k l : ℕ) := bi i j fun a b => bi k l (er a b)
lemma ERH (H : Facts) (i j k l) : Has (fun x : Space × Space => mo i x.1*mo j x.1*(mo k x.2*mo l x.2*(1/‖x.2-x.1‖))) (ER i j k l) := by
  refine (biH i j fun a p b q => biH k l fun c u d v => (gae (sp0 H p q) (sp0 H u v) (pc a b) (pc c d)).mul (S a b*S c d)).cg (fun x => ?_) rfl
  --> x : Space × Space
  --> ⊢ (bi i j fun a b => bi k l fun a_1 b_1 => S a b * S a_1 b_1 * (ga (sp a b) (pc a b) x.1 * (ga (sp a_1 b_1) (pc a_1 b_1) x.2 * (1 / ‖x.2 - x.1‖)))) = …
  rw [mom' H, mom' H]; simp only [bi,mul_sum]; sc a p; sc b p; sc c p; sc d p; /-> a : ℕ;  p✝² : a ∈ range nb;  b : ℕ;  p✝¹ : b ∈ range nb;  c : ℕ;  p✝ : c ∈ range nb;  d : ℕ;  p : d ∈ range nb  ⊢ O i a * O j b * (O k c * O l d * (S a b * S c d * (ga (sp a b) (pc a b) x.1 * (ga (sp c d) (pc c d) x.2 * (1 / ‖x.2 - x.1‖))))) = O i a * O j b * (S a b * (ga (sp a b) (pc a b) x.1 * (O k c * O l d * (S c d * (ga (sp c d) (pc c d) x.2 * (1 / ‖x.2 - x.1‖)))))) -/ ring
def tm (a b c d : ℕ) := (4*D a b*D c d-D a c*D b d-D a d*D b c)*er a b c d
lemma fold (n) {f : ℕ → ℕ → ℝ} (h : ∀ a b, f a b = f b a) : ∑ a ∈ range n, ∑ b ∈ range n, f a b = ∑ a ∈ range n, ∑ b ∈ range (a+1), wt a b*f a b := by
  induction n with
  | zero => simp
  | succ n ih =>
    rw [sum_range_succ _ n, sum_range_succ (fun a => ∑ b ∈ range (a+1), wt a b*f a b), ← ih]
    simp only [sum_range_succ, sum_add_distrib, h _ n]
    rw [sum_congr rfl (f := fun b => wt n b*f n b) (g := fun b => 2*f n b) fun b p => by simp [wt,(mem_range.1 p).ne'], ← mul_sum]; simp [wt]; ring
def S4 (f : ℕ → ℕ → ℕ → ℕ → ℝ) := ∑ a ∈ range nb, ∑ b ∈ range nb, ∑ c ∈ range nb, ∑ d ∈ range nb, f a b c d
lemma fold4 (f : ℕ → ℕ → ℕ → ℕ → ℝ) (h : ∀ a b c d, f a b c d = f c d a b) (k : ∀ a b c d, f a b c d = f a b d c) : S4 f = ∑ a ∈ range nb, ∑ c ∈ range (a+1), ∑ b ∈ range (a+1), ∑ d ∈ range (c+1), (wt a c*wt a b*wt c d:ℕ)*f a b c d := by
  rw [S4, fold nb fun a b => by sc c p; sc d p; /-> a b c : ℕ;  p✝ : c ∈ range nb;  d : ℕ;  p : d ∈ range nb  ⊢ f a b c d = f b a c d -/ rw [h,k,h]]
  --> ⊢ ∑ a ∈ range nb, ∑ b ∈ range (a + 1), ↑(wt a b) * ∑ c ∈ range nb, ∑ d ∈ range nb, f a b c d = …
  trans ∑ a ∈ range nb, ∑ c ∈ range nb, ∑ b ∈ range (a+1), ∑ d ∈ range (c+1), wt a b*(wt c d*f a b c d)
  --> ⊢ … = ∑ a ∈ range nb, ∑ c ∈ range nb, ∑ b ∈ range (a + 1), ∑ d ∈ range (c + 1), ↑(wt a b) * (↑(wt c d) * f a b c d)
  · sc a p; rw [sum_comm]; sc b p; rw [fold nb (k a b)]; /-> a : ℕ;  p✝ : a ∈ range nb;  b : ℕ;  p : b ∈ range (a + 1)  ⊢ ↑(wt a b) * ∑ a_1 ∈ range nb, ∑ b_1 ∈ range (a_1 + 1), ↑(wt a_1 b_1) * f a b a_1 b_1 = ∑ x ∈ range nb, ∑ d ∈ range (x + 1), ↑(wt a b) * (↑(wt x d) * f a b x d) -/ simp only [mul_sum]
  --> ⊢ ∑ a ∈ range nb, ∑ c ∈ range nb, ∑ b ∈ range (a + 1), ∑ d ∈ range (c + 1), ↑(wt a b) * (↑(wt c d) * f a b c d) = …
  rw [fold nb fun a c => by rw [sum_comm]; sc b p; sc d p; rw [h]; /-> a c b : ℕ;  p✝ : b ∈ range (c + 1);  d : ℕ;  p : d ∈ range (a + 1)  ⊢ ↑(wt a d) * (↑(wt c b) * f c b a d) = ↑(wt c b) * (↑(wt a d) * f c b a d) -/ ring]
  --> ⊢ ∑ a ∈ range nb, ∑ b ∈ range (a + 1), ↑(wt a b) * ∑ b_1 ∈ range (a + 1), ∑ d ∈ range (b + 1), ↑(wt a b_1) * (↑(wt b d) * f a b_1 b d) = …
  simp only [mul_sum,Nat.cast_mul,mul_assoc]
lemma tmb (H : Facts) {a b c d} (ha : a ∈ range nb) (hb : b ∈ range nb) (hc : c ∈ range nb) (hd : d ∈ range nb) : tm a b c d ≤ 6000000000000*0.9^(ex a b+ex c d) := by
  have B {a b} (p : a ∈ range nb) (q : b ∈ range nb) := H.2.2.2.2.2.2.2.2.2.1 a (mem_range.1 p) b (mem_range.1 q)
  --> B : ∀ {a b : ℕ}, a ∈ range nb → b ∈ range nb → 0 < db a ∧ |D a b| ≤ db a * db b ∧ db a * db b * S a b / √√(sp a b) ≤ 1000000 * 0.9 ^ ex a b
  have m {a b c d} (p : a ∈ range nb) (q : b ∈ range nb) (u : c ∈ range nb) (v : d ∈ range nb) := abs_le.1 ((abs_mul _ _).trans_le (mul_le_mul (B p q).2.1 (B u v).2.1 (abs_nonneg _) ((abs_nonneg _).trans (B p q).2.1)))
  --> m : ∀ {a b c d : ℕ}, a ∈ range nb → b ∈ range nb → c ∈ range nb → d ∈ range nb → -(db a * db b * (db c * db d)) ≤ D a b * D c d ∧ D a b * D c d ≤ db a * db b * (db c * db d)
  have := (B ha ha).1; have := (B hb ha).1; have := (B hc ha).1; have := (B hd ha).1
  --> this✝² : 0 < db a;  this✝¹ : 0 < db b;  this✝ : 0 < db c;  this : 0 < db d
  have u := sp0 H ha hb; have v := sp0 H hc hd
  --> u : 0 < sp a b;  v : 0 < sp c d
  have : 0 ≤ S a b := by rw [Se]; /-> ⊢ 0 ≤ ga (s a + s b) (ce a) (ce b) -/ apply ga0
  have : 0 ≤ S c d := by rw [Se]; /-> ⊢ 0 ≤ ga (s c + s d) (ce c) (ce d) -/ apply ga0
  have := Ph0 (sp a b+sp c d) (pc a b) (pc c d)
  --> this : 0 ≤ Ph (sp a b + sp c d) (pc a b) (pc c d)
  have p : Ph (sp a b+sp c d) (pc a b) (pc c d) ≤ 1/(√√(sp a b)*√√(sp c d)) := (Phb (add_pos u v) _ _).trans (by
    --> ⊢ 2 / √(π * (sp a b + sp c d)) ≤ 1 / (√√(sp a b) * √√(sp c d))
    rw [div_le_div_iff₀ (by positivity) (by positivity), one_mul]; apply le_sqrt_of_sq_le
    --> ⊢ (2 * (√√(sp a b) * √√(sp c d))) ^ 2 ≤ π * (sp a b + sp c d)
    simp only [mul_pow, sq_sqrt (sqrt_nonneg _)]
    --> ⊢ 2 ^ 2 * (√(sp a b) * √(sp c d)) ≤ π * (sp a b + sp c d)
    linarith [sq_sqrt u.le, sq_sqrt v.le, sq_nonneg (√(sp a b)-√(sp c d)), mul_le_mul_of_nonneg_right two_le_pi (add_pos u v).le])
  calc _ ≤ (6*db a*db b*db c*db d)*(S a b*S c d*(1/(√√(sp a b)*√√(sp c d)))) := mul_le_mul (by linarith [(m ha hb hc hd).2,(m ha hc hb hd).1,(m ha hd hb hc).1]) (mul_le_mul_of_nonneg_left p (by positivity)) (by positivity) (by positivity)
    _ = 6*((db a*db b*S a b/√√(sp a b))*(db c*db d*S c d/√√(sp c d))) := by ring
    _ ≤ 6*((1000000*0.9^ex a b)*(1000000*0.9^ex c d)) := mul_le_mul_of_nonneg_left (mul_le_mul (B ha hb).2.2 (B hc hd).2.2 (by positivity) (by positivity)) (by norm_num)
    _ = _ := by ring
lemma upl (t : ℝ) {u} (h : 0 < u) (c x) : t*Ph u c x ≤ up t u (‖x-c‖^2) := by
  unfold up; split_ifs with p
  swap; /-> p : ¬17.64 * u < ‖x - c‖ ^ 2  ⊢ t * Ph u c x ≤ t * ph u (‖x - c‖ ^ 2) -/ rw [Phn h]
  --> p : 17.64 * u < ‖x - c‖ ^ 2  ⊢ t * Ph u c x ≤ max t (t * ef) / √(‖x - c‖ ^ 2)
  have s := sqrt_pos.2 h
  --> s : 0 < √u
  have l : 4.2*√u ≤ ‖x-c‖ := le_of_sq_le_sq (by linarith [sq_sqrt h.le]) (norm_nonneg _)
  have n : 0 < ‖x-c‖ := by linarith
  have a : ef ≤ ‖x-c‖*Ph u c x := by rw [Phe h]; /-> ⊢ ef ≤ erf (‖x - c‖ / √u) -/ exact erfm (by norm_num) ((le_div_iff₀ s).2 l)
  have b := (le_div_iff₀ n).1 (Phl h.le (sub_ne_zero.1 (norm_pos_iff.1 n)))
  --> b : Ph u c x * ‖x - c‖ ≤ 1
  rw [sqrt_sq n.le, le_div_iff₀ n]
  --> ⊢ t * Ph u c x * ‖x - c‖ ≤ max t (t * ef)
  rcases le_total 0 t with k|k
  --> k : 0 ≤ t
  · exact le_max_of_le_left (by linarith [mul_le_mul_of_nonneg_left b k])
  --> k : t ≤ 0
  · exact le_max_of_le_right (by linarith [mul_le_mul_of_nonpos_left a k])
lemma tms (H : Facts) : S4 tm ≤ E2+(nb:ℝ)^4*(6000000000000*0.9^520) := by
  have Ds (a b) : D a b = D b a := by simp only [D,mul_comm]
  have e (t : ℝ) : (nb:ℝ)^4*t = S4 fun _ _ _ _ => t := by simp [S4]; /-> ⊢ ↑nb ^ 4 * t = ↑nb * (↑nb * (↑nb * (↑nb * t))) -/ ring
  --> e : ∀ (t : ℝ), ↑nb ^ 4 * t = S4 fun x x_1 x_2 x_3 => t
  rw [e, fold4 tm (fun a b c d => by rw [tm,tm,er1,Ds c a,Ds d b,Ds c b,Ds d a]; ring) (fun a b c d => by rw [tm,tm,er2,Ds d c]; ring), fold4 _ (fun _ _ _ _ => rfl) (fun _ _ _ _ => rfl), E2]
  generalize 520 = n
  --> n : ℕ
  --> ⊢ ∑ a ∈ range nb, ∑ c ∈ range (a + 1), ∑ b ∈ range (a + 1), ∑ d ∈ range (c + 1), ↑(wt a c * wt a b * wt c d) * tm a b c d ≤ (∑ a ∈ range nb, ∑ c ∈ range (a + 1), ∑ b ∈ range (a + 1), ∑ d ∈ range (c + 1), if ex a b + ex c d < n then ↑(wt a c * wt a b * wt c d) * term a b c d else 0) + ∑ a ∈ range nb, ∑ c ∈ range (a + 1), ∑ b ∈ range (a + 1), ∑ d ∈ range (c + 1), ↑(wt a c * wt a b * wt c d) * (6000000000000 * 0.9 ^ n)
  simp only [← sum_add_distrib]
  --> ⊢ … ≤ ∑ x ∈ range nb, ∑ x_1 ∈ range (x + 1), ∑ x_2 ∈ range (x + 1), ∑ x_3 ∈ range (x_1 + 1), ((if ex x x_2 + ex x_1 x_3 < n then ↑(wt x x_1 * wt x x_2 * wt x_1 x_3) * term x x_2 x_1 x_3 else 0) + ↑(wt x x_1 * wt x x_2 * wt x_1 x_3) * (6000000000000 * 0.9 ^ n))
  refine sum_le_sum fun a ha => sum_le_sum fun c hc => sum_le_sum fun b hb => sum_le_sum fun d hd => ?_
  --> a : ℕ;  ha : a ∈ range nb;  c : ℕ;  hc : c ∈ range (a + 1);  b : ℕ;  hb : b ∈ range (a + 1);  d : ℕ
  --> hd : d ∈ range (c + 1)
  --> ⊢ … ≤ (if ex a b + ex c d < n then ↑(wt a c * wt a b * wt c d) * term a b c d else 0) + ↑(wt a c * wt a b * wt c d) * (6000000000000 * 0.9 ^ n)
  obtain ⟨hb,hc,hd⟩ : b ∈ range nb ∧ c ∈ range nb ∧ d ∈ range nb := by simp only [mem_range] at ha hb hc hd ⊢; /-> ha : a < nb;  hb : b < a + 1;  hc : c < a + 1;  hd : d < c + 1  ⊢ b < nb ∧ c < nb ∧ d < nb -/ omega
  split_ifs with h
  --> h : ex a b + ex c d < n
  --> ⊢ ↑(wt a c * wt a b * wt c d) * tm a b c d ≤ ↑(wt a c * wt a b * wt c d) * term a b c d + ↑(wt a c * wt a b * wt c d) * (6000000000000 * 0.9 ^ n)
  · have : tm a b c d ≤ term a b c d := by rw [tm,er,← mul_assoc]; refine (upl _ (add_pos (sp0 H ha hb) (sp0 H hc hd)) _ _).trans_eq ?_; rw [nsq]; /-> ⊢ up ((4 * D a b * D c d - D a c * D b d - D a d * D b c) * (S a b * S c d)) (sp a b + sp c d) ((pc c d - pc a b).ofLp 0 ^ 2 + (pc c d - pc a b).ofLp 1 ^ 2 + (pc c d - pc a b).ofLp 2 ^ 2) = term a b c d -/ simp [term,pc]
    exact le_add_of_le_of_nonneg (mul_le_mul_of_nonneg_left this (by positivity)) (by positivity)
  --> h : ¬ex a b + ex c d < n
  --> ⊢ ↑(wt a c * wt a b * wt c d) * tm a b c d ≤ 0 + ↑(wt a c * wt a b * wt c d) * (6000000000000 * 0.9 ^ n)
  · rw [zero_add]; /-> ⊢ ↑(wt a c * wt a b * wt c d) * tm a b c d ≤ ↑(wt a c * wt a b * wt c d) * (6000000000000 * 0.9 ^ n) -/ exact mul_le_mul_of_nonneg_left ((tmb H ha hb hc hd).trans (mul_le_mul_of_nonneg_left (pow_le_pow_of_le_one (by norm_num) (by norm_num) (not_lt.1 h)) (by norm_num))) (by positivity)
lemma ERs : ∑ i ∈ range 74, ∑ j ∈ range 74, (4*ER i i j j-2*ER i j j i) = S4 tm := by
  have e (i j) : 2*ER i j j i = ER i j i j+ER i j j i := by
    rw [two_mul]; refine congrArg (·+ER i j j i) (congrArg (bi i j) (funext₂ fun a b => ?_)); simp only [bi]; rw [sum_comm]; sc c p; sc d p; rw [er2]; /-> a b c : ℕ;  p✝ : c ∈ range nb;  d : ℕ;  p : d ∈ range nb  ⊢ O j d * O i c * er a b c d = O i c * O j d * er a b c d -/ ring
  have t (a b c d) : tm a b c d = ∑ i ∈ range 74, ∑ j ∈ range 74, (4*(O i a*O i b*(O j c*O j d))-O i a*O i c*(O j b*O j d)-O i a*O i d*(O j b*O j c))*er a b c d := by
    rw [tm,mul_assoc 4]; simp only [D,sum_mul_sum]; /-> ⊢ (4 * ∑ i ∈ range 74, ∑ j ∈ range 74, O i a * O i b * (O j c * O j d) - ∑ i ∈ range 74, ∑ j ∈ range 74, O i a * O i c * (O j b * O j d) - ∑ i ∈ range 74, ∑ j ∈ range 74, O i a * O i d * (O j b * O j c)) * er a b c d = … -/ simp only [mul_sum,← sum_sub_distrib,sum_mul]
  simp only [e,S4,t,sum_comm (t := range 74) (s := range nb)]; sc i p; sc j p
  --> i : ℕ;  p✝ : i ∈ range 74;  j : ℕ;  p : j ∈ range 74
  --> ⊢ 4 * ER i i j j - (ER i j i j + ER i j j i) = ∑ x ∈ range nb, ∑ x_1 ∈ range nb, ∑ x_2 ∈ range nb, ∑ x_3 ∈ range nb, (4 * (O i x * O i x_1 * (O j x_2 * O j x_3)) - O i x * O i x_2 * (O j x_1 * O j x_3) - O i x * O i x_3 * (O j x_1 * O j x_2)) * er x x_1 x_2 x_3
  simp only [ER,bi,mul_sum,← sum_add_distrib,← sum_sub_distrib]; sc a p; sc b p; sc c p; sc d p; /-> a : ℕ;  p✝² : a ∈ range nb;  b : ℕ;  p✝¹ : b ∈ range nb;  c : ℕ;  p✝ : c ∈ range nb;  d : ℕ;  p : d ∈ range nb  ⊢ 4 * (O i a * O i b * (O j c * O j d * er a b c d)) - (O i a * O j b * (O i c * O j d * er a b c d) + O i a * O j b * (O j c * O i d * er a b c d)) = (4 * (O i a * O i b * (O j c * O j d)) - O i a * O i c * (O j b * O j d) - O i a * O i d * (O j b * O j c)) * er a b c d -/ ring
lemma spin (f : ℕ → Prop → ℝ) : ∑ a : Fin 148, f (a.1%74) (a.1 < 74) = ∑ i ∈ range 74, (f i True+f i False) := by
  rw [Fin.sum_univ_eq_sum_range (fun a => f (a%74) (a < 74)) 148, sum_range_add _ 74 74, ← sum_add_distrib]; sc i h
  --> i : ℕ;  h : i ∈ range 74
  --> ⊢ f (i % 74) (i < 74) + f ((74 + i) % 74) (74 + i < 74) = f i True + f i False
  have h := mem_range.1 h; /-> h : i < 74 -/ simp [h,Nat.mod_eq_of_lt h]
lemma upper (H : Facts) {m : ℝ} (h : ∀ f, (molecule 148 74 nuclei).IsState f → m ≤ (molecule 148 74 nuclei).energy f) : (∃ f, (molecule 148 74 nuclei).IsState f) ∧ m ≤ En+2*E1-2*EV+S4 tm/2 := by
  let φ (a : Fin 148) := mo (a.1%74)
  have c (a) : ContDiff ℝ (⊤:ℕ∞) (φ a) := ContDiff.sum fun _ _ => contDiff_const.mul (gaC _ _)
  have o : ON 74 φ := fun a b u => (biH (a.1%74) (b.1%74) fun a p b q => (gai (sp0 H p q) (pc a b)).mul (S a b)).cg (fun x => by simpa only [mul_one] using (mom' H _ _ x 1).symm) (by
    --> a b : Fin 148;  u : ↑a < 74 ↔ ↑b < 74
    --> ⊢ (bi (↑a % 74) (↑b % 74) fun a b => S a b * 1) = if a = b then 1 else 0
    simp only [mul_one]; rw [gs H (by omega) (by omega)]; /-> ⊢ (if ↑a % 74 = ↑b % 74 then 1 else 0) = if a = b then 1 else 0 -/ exact if_congr (by omega) rfl rfl)
  have d (i x v) : fderiv ℝ (mo i) x v = ∑ a ∈ range nb, O i a*fderiv ℝ (ga (s a) (ce a)) x v := by
    have : fderiv ℝ (mo i) x = _ := (HasFDerivAt.fun_sum (u := range nb) fun a _ => ((gaC (s a) (ce a)).differentiable (by simp) x).hasFDerivAt.const_mul (O i a)).fderiv
    --> this : fderiv ℝ (mo i) x = ∑ i_1 ∈ range nb, O i i_1 • fderiv ℝ (ga (s i_1) (ce i_1)) x
    rw [this]; /-> ⊢ (∑ i_1 ∈ range nb, O i i_1 • fderiv ℝ (ga (s i_1) (ce i_1)) x) v = … -/ simp
  have T := slaT o (fun a => (c a).differentiable (by simp)) fun i j => (biH (i.1%74) (j.1%74) fun a p b q => gak (s0 H p) (s0 H q) (ce a) (ce b)).cg (fun x => by
    --> i j : Fin 148;  x : Space
    --> ⊢ (bi (↑i % 74) (↑j % 74) fun a b => ∑ k, (fderiv ℝ (ga (s a) (ce a)) x) (ee k) * (fderiv ℝ (ga (s b) (ce b)) x) (ee k) / 2) = ∑ k, (fderiv ℝ (φ i) x) (ee k) * (fderiv ℝ (φ j) x) (ee k) / 2
    simp only [φ,d,sum_mul_sum,Fin.sum_univ_three,sum_div,← sum_add_distrib,bi]; sc a p; sc b p; ring) rfl
  --> T : Has (kinetic (fun x => 1) (sla 74 φ)) (↑(#(GG 74 148)) * ∑ a, bi (↑a % 74) (↑a % 74) fun a b => ga (s a + s b) (ce a) (ce b) * (3 / (s a + s b) - 2 * ‖ce b - ce a‖ ^ 2 / (s a + s b) ^ 2))
  have V (k) := slaV (U := fun x => 1/‖x-pos k‖) o fun i j => (biH (i.1%74) (j.1%74) fun a p b q => (gav (sp0 H p q) (pc a b) (pos k)).mul (S a b)).cg (fun x => (mom' H _ _ x _).symm) rfl
  --> V : ∀ (k : ℕ), Has (fun x => (∑ i, 1 / ‖x i - pos k‖) * sla 74 φ x ^ 2) (↑(#(GG 74 148)) * ∑ a, bi (↑a % 74) (↑a % 74) fun a b => S a b * Ph (sp a b) (pc a b) (pos k))
  have E := slaE (n := 146) o fun a b c d => ERH H (a.1%74) (b.1%74) (c.1%74) (d.1%74)
  --> E : Has (fun x => ∑ i, ∑ j, 1 / ‖x j - x i‖ * sla 74 φ x ^ 2) (↑(#(GG 74 (146 + 2))) * ∑ a, ∑ b, (ER (↑a % 74) (↑a % 74) (↑b % 74) (↑b % 74) - if ↑a < 74 ↔ ↑b < 74 then ER (↑a % 74) (↑b % 74) (↑b % 74) (↑a % 74) else 0))
  have N := sla0 o
  --> N : Has (fun x => sla 74 φ x ^ 2) ↑(#(GG 74 148))
  have p : (0:ℝ) < (GG 74 148).card := GGp _ _
  have s1 (v) : ∑ a : Fin 148, bi (a.1%74) (a.1%74) v = 2*∑ a ∈ range nb, ∑ b ∈ range nb, D a b*v a b := by rw [spin fun i _ => bi i i v, sum_add_distrib,biD,two_mul]
  have s2 : ∑ a : Fin 148, ∑ b : Fin 148, (ER (a.1%74) (a.1%74) (b.1%74) (b.1%74)-if (a.1 < 74 ↔ b.1 < 74) then ER (a.1%74) (b.1%74) (b.1%74) (a.1%74) else 0) = S4 tm := by
    classical
    let W (i : ℕ) (p : Prop) (j : ℕ) (q : Prop) := ER i i j j-if (p ↔ q) then ER i j j i else 0
    trans ∑ a : Fin 148, ∑ b : Fin 148, W (a.1%74) (a.1 < 74) (b.1%74) (b.1 < 74)
    --> ⊢ … = ∑ a, ∑ b, W (↑a % 74) (↑a < 74) (↑b % 74) (↑b < 74)
    · sc a p; sc b p; simp only [W]; /-> a : Fin 148;  p✝ : a ∈ univ;  b : Fin 148;  p : b ∈ univ  ⊢ … = ER (↑a % 74) (↑a % 74) (↑b % 74) (↑b % 74) - if ↑a < 74 ↔ ↑b < 74 then ER (↑a % 74) (↑b % 74) (↑b % 74) (↑a % 74) else 0 -/ split_ifs <;> rfl
    --> ⊢ ∑ a, ∑ b, W (↑a % 74) (↑a < 74) (↑b % 74) (↑b < 74) = S4 tm
    rw [spin fun i p => ∑ b : Fin 148, W i p (b.1%74) (b.1 < 74), ← ERs]; sc i p
    --> i : ℕ;  p : i ∈ range 74
    --> ⊢ ∑ b, W i True (↑b % 74) (↑b < 74) + ∑ b, W i False (↑b % 74) (↑b < 74) = ∑ j ∈ range 74, (4 * ER i i j j - 2 * ER i j j i)
    rw [spin,spin,← sum_add_distrib]; sc j p; simp [W]; /-> j : ℕ;  p : j ∈ range 74  ⊢ ER i i j j - ER i j j i + ER i i j j + (ER i i j j + (ER i i j j - ER i j j i)) = 4 * ER i i j j - 2 * ER i j j i -/ ring
  replace E := E.cg (b := (GG 74 148).card*S4 tm) (fun _ => rfl) (congrArg _ s2)
  --> E : Has (fun x => ∑ i, ∑ j, 1 / ‖x j - x i‖ * sla 74 φ x ^ 2) (↑(#(GG 74 148)) * S4 tm)
  simp only [s1,← Se,← d2e] at T V
  --> T : Has (kinetic (fun x => 1) (sla 74 φ)) (↑(#(GG 74 148)) * (2 * ∑ a ∈ range nb, ∑ b ∈ range nb, D a b * (S a b * (3 / (s a + s b) - 2 * d2 a b / (s a + s b) ^ 2))))
  --> V : ∀ (k : ℕ), Has … (↑(#(GG 74 148)) * (2 * ∑ a ∈ range nb, ∑ b ∈ range nb, D a b * (S a b * Ph (sp a b) (pc a b) (pos k))))
  generalize ((GG 74 148).card:ℝ) = n at *
  --> n : ℝ;  N : Has (fun x => sla 74 φ x ^ 2) n;  p : 0 < n
  --> E : Has (fun x => ∑ i, ∑ j, 1 / ‖x j - x i‖ * sla 74 φ x ^ 2) (n * S4 tm)
  --> T : Has (kinetic (fun x => 1) (sla 74 φ)) (n * …);  V : ∀ (k : ℕ), Has … (n * …)
  have V' := (Has.sum (range 36) fun k _ => (V k).mul (Z k)).cg (h := fun x => (∑ i, ∑ a ∈ range 36, Z a*(1/‖x i-pos a‖))*sla 74 φ x^2) (b := n*2*EV)
    (fun x => by rw [sum_comm]; simp only [sum_mul,mul_sum,mul_assoc]) (by
      --> ⊢ ∑ i ∈ range 36, Z i * (n * (2 * ∑ a ∈ range nb, ∑ b ∈ range nb, D a b * (S a b * Ph (sp a b) (pc a b) (pos i)))) = n * 2 * EV
      simp only [EV,mul_sum]; sc k hk; sc a p; sc b q
      --> k : ℕ;  hk : k ∈ range 36;  a : ℕ;  p : a ∈ range nb;  b : ℕ;  q : b ∈ range nb
      --> ⊢ Z k * (n * (2 * (D a b * (S a b * Ph (sp a b) (pc a b) (pos k))))) = n * 2 * (Z k * (D a b * (S a b * ph (sp a b) (∑ k_1 ∈ range 3, (X k k_1 - cp a b k_1) ^ 2))))
      rw [Phn (sp0 H p q), show ‖pos k-pc a b‖^2 = ∑ j ∈ range 3, (X k j-cp a b j)^2 by simp [nsq,pos,pc,sum_range_succ]]; /-> ⊢ Z k * (n * (2 * (D a b * (S a b * ph (sp a b) (∑ j ∈ range 3, (X k j - cp a b j) ^ 2))))) = … -/ ring)
  --> V' : Has (fun x => (∑ i, ∑ a ∈ range 36, Z a * (1 / ‖x i - pos a‖)) * sla 74 φ x ^ 2) (n * 2 * EV)
  refine (cutoff h (ψ := sla 74 φ) (slaC c) (slaP 74 φ) N p T ((((E.mul (1/2)).sub V').add (N.mul En)).cg (fun x => by simp only [pot,← sum_mul]; ring) rfl)).imp_right fun l => l.trans_eq ?_
  --> l : m ≤ (n * (2 * ∑ a ∈ range nb, ∑ b ∈ range nb, D a b * (S a b * (3 / (s a + s b) - 2 * d2 a b / (s a + s b) ^ 2))) + (1 / 2 * (n * S4 tm) - n * 2 * EV + En * n)) / n
  --> ⊢ (n * (2 * ∑ a ∈ range nb, ∑ b ∈ range nb, D a b * (S a b * (3 / (s a + s b) - 2 * d2 a b / (s a + s b) ^ 2))) + (1 / 2 * (n * S4 tm) - n * 2 * EV + En * n)) / n = En + 2 * E1 - 2 * EV + S4 tm / 2
  rw [← E1]; field_simp; /-> ⊢ 2 ^ 2 * E1 + (S4 tm - 2 ^ 2 * EV + 2 * En) = 2 * (En + 2 * E1 - 2 * EV) + S4 tm -/ ring
theorem both (H : Facts) : En-DD/2-148*e0-2*CC ≤ quantity ∧ quantity ≤ En+2*E1-2*EV+(E2+(nb:ℝ)^4*(6000000000000*0.9^520))/2 := by
  have l : En-DD/2-148*e0-2*CC ∈ lowerBounds ((molecule 148 74 nuclei).energy '' {ψ | (molecule 148 74 nuclei).IsState ψ}) := Set.forall_mem_image.2 (lower H)
  obtain ⟨⟨f,s⟩,u⟩ := upper H (m := quantity) fun f s => csInf_le ⟨_,l⟩ ⟨f,s,rfl⟩
  --> u : quantity ≤ En + 2 * E1 - 2 * EV + S4 tm / 2;  f : (Fin 148 → Space) → ℝ
  --> s : (molecule 148 74 nuclei).IsState f
  exact ⟨le_csInf ⟨_,f,s,rfl⟩ l, u.trans (add_le_add le_rfl (div_le_div_of_nonneg_right (tms H) two_pos.le))⟩
end Numerics
theorem main : Facts → Claim (-1459.82) ∧ ¬Claim (-1268.964) := fun H =>
  ⟨le_trans H.2.2.2.2.2.2.1 (Numerics.both H).1, not_le.2 (lt_of_le_of_lt (Numerics.both H).2 H.2.2.2.2.2.2.2.2.2.2.1)⟩
```
